# Energy of H₅⁴⁺ in a planar arrangement: bounds proved in Lean

## Problem

I want rigorous lower and upper bounds on the ground-state energy of H₅⁴⁺ in a planar arrangement, in hartree. It has one electron. The Hamiltonian is the nonrelativistic Coulomb one, with fixed point nuclei, and the energy includes their repulsion. The Lean file below gives their positions in bohr.

## Result

The exact value is between 1.378956995747724651040 and 1.378956995747724807240. The bounds differ by 1.1e-16 of the upper one.

## The claim in Lean 4

```lean
import Mathlib

open MeasureTheory

abbrev Space := EuclideanSpace ℝ (Fin 3)

/-- `N` quantum particles: their masses, their potential energy, and a condition on their wave function. -/
structure Particles (N : ℕ) where
  mass : Fin N → ℝ
  potential : (Fin N → Space) → ℝ
  Allowed : ((Fin N → Space) → ℝ) → Prop

def Particles.IsState {N : ℕ} (S : Particles N) (ψ : (Fin N → Space) → ℝ) : Prop :=
  ContDiff ℝ (⊤ : ℕ∞) ψ ∧ HasCompactSupport ψ ∧ S.Allowed ψ ∧ ∫ x, ψ x ^ 2 = 1

noncomputable def kinetic {N : ℕ} (mass : Fin N → ℝ) (ψ : (Fin N → Space) → ℝ)
    (x : Fin N → Space) : ℝ :=
  ∑ i, ∑ k, fderiv ℝ ψ x (Pi.single i (EuclideanSpace.single k 1)) ^ 2 / (2 * mass i)

noncomputable def Particles.energy {N : ℕ} (S : Particles N) (ψ : (Fin N → Space) → ℝ) : ℝ :=
  ∫ x, (kinetic S.mass ψ x + S.potential x * ψ x ^ 2)

noncomputable def Particles.groundEnergy {N : ℕ} (S : Particles N) : ℝ :=
  sInf (S.energy '' {ψ | S.IsState ψ})

/-- The Pauli principle for electrons, of which the first `up` have spin up and the rest spin down. -/
def Pauli {N : ℕ} (up : ℕ) (ψ : (Fin N → Space) → ℝ) : Prop :=
  ∀ i j : Fin N, i ≠ j → (i.val < up ↔ j.val < up) → ∀ x, ψ (x ∘ Equiv.swap i j) = -ψ x

/-- The Coulomb energy of electrons at `x`, among nuclei given as (charge, position). -/
noncomputable def coulomb {N : ℕ} (nuclei : List (ℝ × Space)) (x : Fin N → Space) : ℝ :=
  ∑ i, ((∑ j ∈ Finset.Iio i, 1 / ‖x i - x j‖) - (nuclei.map fun n => n.1 / ‖x i - n.2‖).sum)

/-- The Coulomb repulsion of the nuclei, with each pair counted once. -/
noncomputable def nuclearRepulsion : List (ℝ × Space) → ℝ
  | [] => 0
  | n :: rest => (rest.map fun m => n.1 * m.1 / ‖n.2 - m.2‖).sum + nuclearRepulsion rest

/-- `N` electrons, `up` of them with spin up, among fixed nuclei. -/
noncomputable def molecule (N up : ℕ) (nuclei : List (ℝ × Space)) : Particles N where
  mass _ := 1
  potential x := coulomb nuclei x + nuclearRepulsion nuclei
  Allowed := Pauli up

/-- The same particles, with a further condition on their wave function. -/
def Particles.restrict {N : ℕ} (S : Particles N) (P : ((Fin N → Space) → ℝ) → Prop) : Particles N :=
  { S with Allowed := fun ψ => S.Allowed ψ ∧ P ψ }

/-- The same particles, with `V` added to their potential energy. -/
def Particles.perturb {N : ℕ} (S : Particles N) (V : (Fin N → Space) → ℝ) : Particles N :=
  { S with potential := fun x => S.potential x + V x }

/-- The energy levels, by the min-max principle. They are counted from 0, with multiplicity. -/
noncomputable def Particles.level {N : ℕ} (S : Particles N) (k : ℕ) : ℝ :=
  sInf {E | ∃ ψ : Fin (k + 1) → (Fin N → Space) → ℝ, ∀ c : Fin (k + 1) → ℝ, ∑ a, c a ^ 2 = 1 →
    S.IsState (∑ a, c a • ψ a) ∧ S.energy (∑ a, c a • ψ a) ≤ E}

noncomputable def mean {N : ℕ} (f ψ : (Fin N → Space) → ℝ) : ℝ :=
  ∫ x, f x * ψ x ^ 2

/-- The value of `A` in the ground state, or its least value if there are several: the lower limit of
`A ψ` as the energy of `ψ` tends to the lowest. -/
noncomputable def Particles.groundValue {N : ℕ} (S : Particles N) (A : ((Fin N → Space) → ℝ) → ℝ) : ℝ :=
  sSup {a | ∃ ε > 0, ∀ ψ, S.IsState ψ → S.energy ψ ≤ S.groundEnergy + ε → a ≤ A ψ}

noncomputable def nuclei : List (ℝ × Space) :=
  [(1, !₂[-1.626, 1.301, 0]), (1, !₂[-0.079, 0.182, 0]), (1, !₂[1.411, 1.968, 0]),
   (1, !₂[-0.813, -1.652, 0]), (1, !₂[1.107, -1.799, 0])]

noncomputable def quantity : ℝ :=
  (molecule 1 1 nuclei).groundEnergy

def Claim (bound : ℝ) : Prop :=
  bound ≤ quantity
```

## Numerical facts

These assertions were checked in ball arithmetic. The proof assumes them, as the proposition `Facts` about exact real numbers, with their definitions in the namespace `Numerics`. A body of `...` stands for an array in the certificate.

```python
# Left out here: 71 repetitive lines, which define qm_gauss_derivative, qm_gauss_coefficient, qm_boys_down, qm_hermite_coulomb, qm_expansion, qm_product, qm_overlap, qm_slopes, qm_triple, NX, ch, sch.

@table(40,40)
def gc(n:Nat,k:Nat)->Real:
    return qm_gauss_coefficient(n,k,1)
def mgo(k:Nat,n:Nat,h:Real,u:Real,x:Real,y:Real)->Real:
    return x if k==0 else mgo(k-1,n+1,h,u,u*x+n*h*y,x)
def mom(a:Real,A:Real,b:Real,B:Real,n:Nat)->Real:
    return mgo(n,0,1/(2*(a+b)),b*(B-A)/(a+b),1,1)
def KK(a:Real,A:Real,b:Real,B:Real)->Real:
    return exp(-(a*b/(a+b))*(A-B)**2)
def bup(n:Nat,x:Real,e:Real,z:Real)->Real:
    return z if n==0 else ((2*(n-1)+1)*bup(n-1,x,e,z)-e)/(2*x)
def FF(w:Nat,p:Real,x:Real,n:Nat)->Real:
    y=x if w==0 else -x
    return (2*pi/p if w==0 else 2*pi*sqrt(pi/p)*exp(-x))*(-2*p)**n*(boys(n,y) if w==0 else sum(sch(n,k)*boys(k,y) for k in range(n+1)))

def ns()->Nat: ...
def ex(i:Nat)->Real: ...
def ce(i:Nat)->Nat: ...
def LL(i:Nat)->Nat: ...
def off(i:Nat)->Nat: ...
def cf(i:Nat,j:Nat,k:Nat)->Real: ...
def eps(i:Nat)->Real: ...
ee=eps(0)+eps(1)
@table(6,ns(),20,20)
def c0(f:Nat,s:Nat,p:Nat,q:Nat)->Real:
    return cf(f,off(s)+(p+q)*(p+q+1)//2+q,0)+cf(f,off(s)+(p+q)*(p+q+1)//2+q,1) if p+q<LL(s) else 0
@table(7,ns(),20,20)
def co(f:Nat,s:Nat,p:Nat,q:Nat)->Real:
    return sum(c0(c,s,p,q) for c in range(5))+ee*c0(5,s,p,q) if f==6 else c0(f,s,p,q)
def pp(w:Nat,c:Nat,f:Nat,g:Nat,s:Nat,t:Nat)->Real:
    a=ex(s)
    b=ex(t)
    l=LL(s)
    r=LL(t)
    M=l+r-1
    @table(2)
    def K(k:Nat)->Real:
        return KK(a,NX(ce(s),k),b,NX(ce(t),k))
    @table(2,M+0)
    def mo(k:Nat,n:Nat)->Real:
        return K(k)*mom(a,NX(ce(s),k),b,NX(ce(t),k),n)
    @table(2,r+0,r+0)
    def sh(k:Nat,j:Nat,n:Nat)->Real:
        return ch(j,n)*(NX(ce(s),k)-NX(ce(t),k))**(j-n)
    @table(3)
    def Y(k:Nat)->Real:
        return (a*NX(ce(s),k)+b*NX(ce(t),k))/(a+b)-NX(c,k)
    x=(a+b)*(Y(0)**2+Y(1)**2+Y(2)**2)
    y=x if w==0 else -x
    sc=1 if w==0 else exp(-x)
    e=exp(-x) if w==0 else 1
    T=0 if 17.3<x else max(1,2*M-2)
    z=sc*boys(T,y)
    pf=2*pi/(a+b) if w==0 else 2*pi*sqrt(pi/(a+b))
    @table(2*M-1)
    def bo(n:Nat)->Real:
        return bup(n,y,e,z) if T==0 else qm_boys_down(n,T-n,y,e,z) if n<=T else sc*boys(n,y)
    @table(2*M-1)
    def F(n:Nat)->Real:
        return pf*(-2*(a+b))**n*(bo(n) if w==0 else sum(sch(n,k)*bo(k) for k in range(n+1)))
    @table(M)
    def hp(n:Nat)->Real:
        return (1/(2*(a+b)))**n
    @table(2,2*M)
    def yp(k:Nat,n:Nat)->Real:
        return Y(k)**n
    @table(2,M,M)
    def E(k:Nat,m:Nat,n:Nat)->Real:
        return ch(m,n)*hp(n)*mo(k,m-n)
    @table(2,M,M)
    def G(k:Nat,n:Nat,i:Nat)->Real:
        return gc(n,i)*yp(k,2*i-n)
    @table(2,M,M)
    def H(k:Nat,m:Nat,i:Nat)->Real:
        return sum(E(k,m,i+n)*G(k,i+n,i) for n in range(m+1-i))
    @table(M,M)
    def U(n:Nat,i:Nat)->Real:
        return sum(H(1,n,j)*F(i+j) for j in range(n+1))
    @table(M,M)
    def W(m:Nat,n:Nat)->Real:
        return sum(H(0,m,i)*U(n,i) for i in range(m+1))
    def con(u:Nat,v:Nat)->Real:
        @table(r,r)
        def C1(p:Nat,j:Nat)->Real:
            return sum(co(v,t,p,q)*sh(1,q,j) for q in range(r-p))
        return sum(sum(sum(sh(0,p,i)*C1(p,j) for p in range(r))*sum(sum(co(u,s,p,q)*W(p+i,q+j) for q in range(l-p)) for p in range(l)) for j in range(r)) for i in range(r))
    return 2*con(f,g) if f==g else con(f,g)+con(g,f)
def oo(f:Nat,nf:Nat,g:Nat,ng:Nat,s:Nat,t:Nat)->Real:
    xx=2*max(nf,ng)
    a=ex(s)
    b=ex(t)
    l=LL(s)
    r=LL(t)
    M=l+r-1
    @table(3)
    def K(k:Nat)->Real:
        return KK(a,NX(ce(s),k),b,NX(ce(t),k))
    @table(3,M+2*xx)
    def mo(k:Nat,n:Nat)->Real:
        return K(k)*mom(a,NX(ce(s),k),b,NX(ce(t),k),n)
    @table(3,r+xx,r+xx)
    def sh(k:Nat,j:Nat,n:Nat)->Real:
        return ch(j,n)*(NX(ce(s),k)-NX(ce(t),k))**(j-n)
    z=sqrt(pi/(a+b))
    @table(3,l+xx,r+xx)
    def O(k:Nat,i:Nat,j:Nat)->Real:
        return sum(sh(k,j,n)*mo(k,i+n) for n in range(j+1))*z
    def con(u:Nat,d:Nat,v:Nat,e:Nat)->Real:
        def O1(k:Nat,i:Nat,j:Nat)->Real:
            return (j*(real(j)-1)*O(k,i,j-2)-2*b*(2*real(j)+1)*O(k,i,j)+4*b**2*O(k,i,j+2) if e==k+1 else O(k,i,j))
        @table(3,l,r)
        def O2(k:Nat,i:Nat,j:Nat)->Real:
            return (i*(real(i)-1)*O1(k,i-2,j)-2*a*(2*real(i)+1)*O1(k,i,j)+4*a**2*O1(k,i+2,j) if d==k+1 else O1(k,i,j))
        @table(r,l)
        def U(i:Nat,q:Nat)->Real:
            return sum(co(v,t,i,j)*O2(1,q,j) for j in range(r-i))
        return sum(sum(co(u,s,p,q)*sum(O2(0,p,i)*U(i,q) for i in range(r)) for q in range(l-p)) for p in range(l))*O2(2,0,0)
    return sum(sum(con(f,d+nf,g,e+ng)+con(g,e+ng,f,d+nf) for e in range(2*ng+1)) for d in range(2*nf+1))
def ppT(a:Nat,b:Nat,c:Nat,d:Nat)->Real:
    @table(ns())
    def row(s:Nat)->Real:
        return sum(pp(a,b,c,d,s,t) for t in range(s))+pp(a,b,c,d,s,s)/2
    return sum(row(s) for s in range(ns()))
def ooT(a:Nat,b:Nat,c:Nat,d:Nat)->Real:
    @table(ns())
    def row(s:Nat)->Real:
        return sum(oo(a,b,c,d,s,t) for t in range(s))+oo(a,b,c,d,s,s)/2
    return sum(row(s) for s in range(ns()))
assert all(0<ex(s) for s in range(ns()))
nn=ooT(5,0,5,0)
hh=-ooT(5,1,5,0)/2-sum(ppT(0,c,5,5) for c in range(5))
r0=ooT(5,1,5,1)/4+ooT(5,1,6,0)+ooT(6,0,6,0)
r1=sum(ooT(c,0,c,0)-2*ppT(0,c,c,5)+ppT(1,c,5,5) for c in range(5))
rep=sum(real(1)*real(1)/sqrt(sum((NX(a,k)-NX(b,k))**2 for k in range(3))) for a in range(5) for b in range(a))

def ne()->Nat: ...
def gx(i:Nat)->Real: ...
def nt(i:Nat)->Nat: ...
def te(i:Nat,j:Nat)->Nat: ...
def tl(i:Nat,j:Nat,k:Nat)->Nat: ...
def tc(i:Nat,j:Nat)->Real: ...
def lam(i:Nat)->Real: ...
def zz(i:Nat)->Real: ...
def kap()->Real: ...
def th()->Real: ...
@table(ne())
def ga(e:Nat)->Real:
    return exp(gx(e))
ZZ=kap()*5
mu=kap()**2/2
@table(5,5,ne(),ne(),3,11)
def gm(c:Nat,d:Nat,e:Nat,f:Nat,k:Nat,n:Nat)->Real:
    return KK(ga(e),NX(c,k),ga(f),NX(d,k))*mom(ga(e),NX(c,k),ga(f),NX(d,k),n)
@table(5,5,ne(),ne(),3,6,6)
def gO(c:Nat,d:Nat,e:Nat,f:Nat,k:Nat,i:Nat,j:Nat)->Real:
    return sum(ch(j,n)*(NX(c,k)-NX(d,k))**(j-n)*gm(c,d,e,f,k,i+n) for n in range(j+1))*sqrt(pi/(ga(e)+ga(f)))
def gP(c:Nat,d:Nat,e:Nat,f:Nat,u:Nat,v:Nat,k:Nat,i:Nat,j:Nat)->Real:
    return (i*(real(i)-1)*(j*(real(j)-1)*gO(c,d,e,f,k,i-2,j-2)-2*ga(f)*(2*real(j)+1)*gO(c,d,e,f,k,i-2,j)+4*ga(f)**2*gO(c,d,e,f,k,i-2,j+2) if v==k+1 else gO(c,d,e,f,k,i-2,j))-2*ga(e)*(2*real(i)+1)*(j*(real(j)-1)*gO(c,d,e,f,k,i,j-2)-2*ga(f)*(2*real(j)+1)*gO(c,d,e,f,k,i,j)+4*ga(f)**2*gO(c,d,e,f,k,i,j+2) if v==k+1 else gO(c,d,e,f,k,i,j))+4*ga(e)**2*(j*(real(j)-1)*gO(c,d,e,f,k,i+2,j-2)-2*ga(f)*(2*real(j)+1)*gO(c,d,e,f,k,i+2,j)+4*ga(f)**2*gO(c,d,e,f,k,i+2,j+2) if v==k+1 else gO(c,d,e,f,k,i+2,j)) if u==k+1 else (j*(real(j)-1)*gO(c,d,e,f,k,i,j-2)-2*ga(f)*(2*real(j)+1)*gO(c,d,e,f,k,i,j)+4*ga(f)**2*gO(c,d,e,f,k,i,j+2) if v==k+1 else gO(c,d,e,f,k,i,j)))
def gS(c:Nat,i:Nat,u:Nat,d:Nat,j:Nat,v:Nat)->Real:
    return sum(sum(tc(i,s)*(gP(c,d,te(i,s),te(j,t),u,v,0,tl(i,s,0),tl(j,t,0))*gP(c,d,te(i,s),te(j,t),u,v,1,tl(i,s,1),tl(j,t,1))*gP(c,d,te(i,s),te(j,t),u,v,2,tl(i,s,2),tl(j,t,2)))*tc(j,t) for t in range(nt(j))) for s in range(nt(i)))
@table(ne(),ne(),9,9)
def gH(e:Nat,f:Nat,m:Nat,i:Nat)->Real:
    return sum(ch(m,i+n)*(1/(2*(ga(e)+ga(f))))**(i+n)*(KK(ga(e),0,ga(f),0)*mom(ga(e),0,ga(f),0,m-(i+n)))*(gc(i+n,i)*real(0)**(2*i-(i+n))) for n in range(m+1-i))
@table(2,ne(),ne(),25)
def gF(w:Nat,e:Nat,f:Nat,n:Nat)->Real:
    return FF(w,ga(e)+ga(f),0,n)
@table(2,ne(),ne(),9,9,9)
def gW(w:Nat,e:Nat,f:Nat,l:Nat,m:Nat,n:Nat)->Real:
    return sum(gH(e,f,l,i)*sum(gH(e,f,m,j)*sum(gH(e,f,n,k)*gF(w,e,f,i+j+k) for k in range(n+1)) for j in range(m+1)) for i in range(l+1))
def gV(w:Nat,i:Nat,u:Nat,j:Nat)->Real:
    return sum(sum(tc(i,s)*((tl(i,s,0)*(real(tl(i,s,0))-1)*(tl(i,s,1)*(real(tl(i,s,1))-1)*(tl(i,s,2)*(real(tl(i,s,2))-1)*gW(w,te(i,s),te(j,t),tl(i,s,0)-2+tl(j,t,0),tl(i,s,1)-2+tl(j,t,1),tl(i,s,2)-2+tl(j,t,2))-2*ga(te(i,s))*(2*real(tl(i,s,2))+1)*gW(w,te(i,s),te(j,t),tl(i,s,0)-2+tl(j,t,0),tl(i,s,1)-2+tl(j,t,1),tl(i,s,2)+tl(j,t,2))+4*ga(te(i,s))**2*gW(w,te(i,s),te(j,t),tl(i,s,0)-2+tl(j,t,0),tl(i,s,1)-2+tl(j,t,1),tl(i,s,2)+2+tl(j,t,2)) if u==2+1 else gW(w,te(i,s),te(j,t),tl(i,s,0)-2+tl(j,t,0),tl(i,s,1)-2+tl(j,t,1),tl(i,s,2)+tl(j,t,2)))-2*ga(te(i,s))*(2*real(tl(i,s,1))+1)*(tl(i,s,2)*(real(tl(i,s,2) … (7023 more characters)
@table(5,30,5,30)
def gB(c:Nat,i:Nat,d:Nat,j:Nat)->Real:
    return mu*gS(c,i,0,d,j,0)-sum(gS(c,i,u+1,d,j,0) for u in range(3))/2
def gE(c:Nat,i:Nat)->Real:
    return (1+lam(i))**2*(mu**2*gS(c,i,0,c,i,0)-mu*sum(gS(c,i,u+1,c,i,0) for u in range(3))+sum(sum(gS(c,i,u+1,c,i,v+1) for v in range(3)) for u in range(3))/4)-(1+lam(i))*ZZ*(2*mu*gV(0,i,0,i)-sum(gV(0,i,u+1,i) for u in range(3)))+ZZ**2*gV(1,i,0,i)
eta=sum(gE(i//30,i%30) for i in range(150))
assert 0<kap() and 0<th() and 0<ZZ-5-1.01*th() and 101*eta<(ZZ-5-1.01*th())*mu
assert all(psd(30,lambda i,j: -(gB(c,i,c,j)-ZZ*gV(0,i,0,j))-(real(1) if i==j else real(0))) for c in range(5))
assert psd(150,lambda i,j: (th() if i==j else 0)+zz(i)*zz(j)-lam(i%30)*lam(j%30)*gB(i//30,i%30,j//30,j%30))

lo=1.378956995747724651040
up=1.378956995747724807240
assert 0<show(r1)
assert lo-rep< -mu
assert 7*r0+35/6*r1+2*ee*hh-ee**2*nn-(lo-rep)*mu*nn<(lo-rep-mu)*hh
assert hh+rep*nn<up*nn
```

The certificate's arrays, by value or by size: ns = 1330; ex: 1330; ce: 1330; LL: 1330; off: 1330; cf: 6 × 16800 × 2; eps = [-2.423424473238333, -2.1539858300514767e-16]; ne = 52; gx: 52; nt: 30; te: 30 × 72; tl: 30 × 72 × 3; tc: 30 × 72; lam: 30; zz: 150; kap = 2.06; th = 5.1884842570266105.

The calls to `show` printed:

```text
[4.921065713264628673973153e-18 +/- 2.22e-18]
```

## Proof

Comments that start with `-->` or `/->` are Lean's own output: what is new in the first goal and its hypotheses before the next tactic, apart from very long entries. In them, … is a subterm that hasn't changed since that goal or hypothesis was last shown.

```lean
-- Left out here: 1103 repetitive declarations (Config, unit, unitOf, …, radialSturmian_spectrum).
section
noncomputable section
namespace Z
open QM Numerics Finset Real QM.Gaussian QM.HermiteGaussian
lemma ex0 (h u:ℝ) (t:ℕ): qm_expansion 0 0 t h u 0 = if t=0 then 1 else 0 := by
  rw [qm_expansion]; /-> ⊢ (if 0 + 0 < t then 0 else if 0 > 0 then (if t = 0 then 0 else h * qm_expansion (0 - 1) 0 (t - 1) h u 0) + u * qm_expansion (0 - 1) 0 t h u 0 + ↑(t + 1) * qm_expansion (0 - 1) 0 (t + 1) h u 0 else if 0 > 0 then (if t = 0 then 0 else h * qm_expansion 0 (0 - 1) (t - 1) h u 0) + 0 * qm_expansion 0 (0 - 1) t h u 0 + ↑(t + 1) * qm_expansion 0 (0 - 1) (t + 1) h u 0 else 1) = if t = 0 then 1 else 0 -/ cases t <;> simp
lemma exd (h u v:ℝ) (m:ℕ): ∀t:ℕ, (t+1)*qm_expansion m 0 (t+1) h u v = m*h*qm_expansion (m-1) 0 t h u v := by
  induction m with
  --> ⊢ ∀ (t : ℕ), (↑t + 1) * qm_expansion 0 0 (t + 1) h u v = ↑0 * h * qm_expansion (0 - 1) 0 t h u v
  | zero => intro t; rw [expansion_eq_zero (by omega)]; /-> t : ℕ  ⊢ (↑t + 1) * 0 = ↑0 * h * qm_expansion (0 - 1) 0 t h u v -/ simp
  | succ m ih =>
    --> ih : ∀ (t : ℕ), (↑t + 1) * qm_expansion m 0 (t + 1) h u v = ↑m * h * qm_expansion (m - 1) 0 t h u v
    --> ⊢ ∀ (t : ℕ), (↑t + 1) * qm_expansion (m + 1) 0 (t + 1) h u v = ↑(m + 1) * h * qm_expansion (m + 1 - 1) 0 t h u v
    intro t
    --> t : ℕ
    have a:=ih t
    --> a : (↑t + 1) * qm_expansion m 0 (t + 1) h u v = ↑m * h * qm_expansion (m - 1) 0 t h u v
    have b:=ih (t+1)
    --> b : (↑(t + 1) + 1) * qm_expansion m 0 (t + 1 + 1) h u v = ↑m * h * qm_expansion (m - 1) 0 (t + 1) h u v
    have c:=ih (t-1)
    --> c : (↑(t - 1) + 1) * qm_expansion m 0 (t - 1 + 1) h u v = ↑m * h * qm_expansion (m - 1) 0 (t - 1) h u v
    have d: m*qm_expansion m 0 t h u v = m*raise h u (qm_expansion (m-1) 0 · h u v) t := by
      cases m <;> simp [expansion_left]
    rw [expansion_left]
    --> ⊢ (↑t + 1) * raise h u (fun x => qm_expansion m 0 x h u v) (t + 1) = …
    cases t <;> simp only [raise,Nat.add_sub_cancel,Nat.succ_ne_zero,if_true,if_false,Nat.cast_add,Nat.cast_one,Nat.cast_zero] at a b c d ⊢
    --> c : (↑(0 - 1) + 1) * qm_expansion m 0 (0 - 1 + 1) h u v = ↑m * h * qm_expansion (m - 1) 0 (0 - 1) h u v
    --> a : (0 + 1) * qm_expansion m 0 (0 + 1) h u v = ↑m * h * qm_expansion (m - 1) 0 0 h u v
    --> b : (0 + 1 + 1) * qm_expansion m 0 (0 + 1 + 1) h u v = ↑m * h * qm_expansion (m - 1) 0 (0 + 1) h u v
    --> d : ↑m * qm_expansion m 0 0 h u v = ↑m * (0 + u * qm_expansion (m - 1) 0 0 h u v + (0 + 1) * qm_expansion (m - 1) 0 (0 + 1) h u v)
    --> ⊢ (0 + 1) * (h * qm_expansion m 0 0 h u v + u * qm_expansion m 0 (0 + 1) h u v + (0 + 1 + 1) * qm_expansion m 0 (0 + 1 + 1) h u v) = (↑m + 1) * h * qm_expansion m 0 0 h u v
    · linear_combination u*a+b-h*d
    --> a : (↑n✝ + 1 + 1) * qm_expansion m 0 (n✝ + 1 + 1) h u v = ↑m * h * qm_expansion (m - 1) 0 (n✝ + 1) h u v
    --> b : (↑n✝ + 1 + 1 + 1) * qm_expansion m 0 (n✝ + 1 + 1 + 1) h u v = ↑m * h * qm_expansion (m - 1) 0 (n✝ + 1 + 1) h u v
    --> c : (↑n✝ + 1) * qm_expansion m 0 (n✝ + 1) h u v = ↑m * h * qm_expansion (m - 1) 0 n✝ h u v
    --> d : ↑m * qm_expansion m 0 (n✝ + 1) h u v = ↑m * (h * qm_expansion (m - 1) 0 n✝ h u v + u * qm_expansion (m - 1) 0 (n✝ + 1) h u v + (↑n✝ + 1 + 1) * qm_expansion (m - 1) 0 (n✝ + 1 + 1) h u v)
    --> ⊢ (↑n✝ + 1 + 1) * (h * qm_expansion m 0 (n✝ + 1) h u v + u * qm_expansion m 0 (n✝ + 1 + 1) h u v + (↑n✝ + 1 + 1 + 1) * qm_expansion m 0 (n✝ + 1 + 1 + 1) h u v) = (↑m + 1) * h * qm_expansion m 0 (n✝ + 1) h u v
    · rename_i t; linear_combination u*a+(t+2)*b+h*c-h*d
lemma mgo_eq (h u v:ℝ) (k:ℕ): ∀n, mgo k n h u (qm_expansion n 0 0 h u v) (qm_expansion (n-1) 0 0 h u v)=qm_expansion (n+k) 0 0 h u v := by
  induction k with
  --> ⊢ ∀ (n : ℕ), mgo 0 n h u (qm_expansion n 0 0 h u v) (qm_expansion (n - 1) 0 0 h u v) = qm_expansion (n + 0) 0 0 h u v
  | zero => intro n; rw [mgo]; /-> n : ℕ  ⊢ (if 0 = 0 then qm_expansion n 0 0 h u v else mgo (0 - 1) (n + 1) h u (u * qm_expansion n 0 0 h u v + ↑n * h * qm_expansion (n - 1) 0 0 h u v) (qm_expansion n 0 0 h u v)) = qm_expansion (n + 0) 0 0 h u v -/ simp
  | succ k ih =>
    --> ih : ∀ (n : ℕ), mgo k n h u (qm_expansion n 0 0 h u v) (qm_expansion (n - 1) 0 0 h u v) = qm_expansion (n + k) 0 0 h u v
    --> ⊢ ∀ (n : ℕ), mgo (k + 1) n h u (qm_expansion n 0 0 h u v) (qm_expansion (n - 1) 0 0 h u v) = qm_expansion (n + (k + 1)) 0 0 h u v
    intro n
    --> n : ℕ
    rw [mgo,if_neg (by omega),show n+(k+1)=n+1+k by omega,←ih (n+1),expansion_left]
    --> ⊢ mgo (k + 1 - 1) (n + 1) h u (u * qm_expansion n 0 0 h u v + ↑n * h * qm_expansion (n - 1) 0 0 h u v) (qm_expansion n 0 0 h u v) = mgo k (n + 1) h u (raise h u (fun x => qm_expansion n 0 x h u v) 0) (qm_expansion (n + 1 - 1) 0 0 h u v)
    have:=exd h u v n 0
    --> this : (↑0 + 1) * qm_expansion n 0 (0 + 1) h u v = ↑n * h * qm_expansion (n - 1) 0 0 h u v
    simp at this
    --> this : qm_expansion n 0 1 h u v = ↑n * h * qm_expansion (n - 1) 0 0 h u v
    simp [raise,this]
lemma exc (h u v:ℝ) (t:ℕ): ∀m, qm_expansion m 0 t h u v = m.choose t*h^t*mgo (m-t) 0 h u 1 1 := by
  induction t with
  | zero =>
    --> ⊢ ∀ (m : ℕ), qm_expansion m 0 0 h u v = ↑(m.choose 0) * h ^ 0 * mgo (m - 0) 0 h u 1 1
    intro m
    --> m : ℕ
    have z:qm_expansion 0 0 0 h u v=1 := by rw [qm_expansion]; /-> ⊢ (if 0 + 0 < 0 then 0 else if 0 > 0 then (if 0 = 0 then 0 else h * qm_expansion (0 - 1) 0 (0 - 1) h u v) + u * qm_expansion (0 - 1) 0 0 h u v + ↑(0 + 1) * qm_expansion (0 - 1) 0 (0 + 1) h u v else if 0 > 0 then (if 0 = 0 then 0 else h * qm_expansion 0 (0 - 1) (0 - 1) h u v) + v * qm_expansion 0 (0 - 1) 0 h u v + ↑(0 + 1) * qm_expansion 0 (0 - 1) (0 + 1) h u v else 1) = 1 -/ simp
    simpa [z] using (mgo_eq h u v m 0).symm
  | succ t ih =>
    --> ih : ∀ (m : ℕ), qm_expansion m 0 t h u v = ↑(m.choose t) * h ^ t * mgo (m - t) 0 h u 1 1
    --> ⊢ ∀ (m : ℕ), qm_expansion m 0 (t + 1) h u v = ↑(m.choose (t + 1)) * h ^ (t + 1) * mgo (m - (t + 1)) 0 h u 1 1
    rintro (_|m)
    --> ⊢ qm_expansion 0 0 (t + 1) h u v = ↑(Nat.choose 0 (t + 1)) * h ^ (t + 1) * mgo (0 - (t + 1)) 0 h u 1 1
    · rw [expansion_eq_zero (by omega)]; /-> ⊢ 0 = ↑(Nat.choose 0 (t + 1)) * h ^ (t + 1) * mgo (0 - (t + 1)) 0 h u 1 1 -/ simp
    --> m : ℕ
    --> ⊢ qm_expansion (m + 1) 0 (t + 1) h u v = ↑((m + 1).choose (t + 1)) * h ^ (t + 1) * mgo (m + 1 - (t + 1)) 0 h u 1 1
    apply mul_left_cancel₀ (by positivity:(t:ℝ)+1≠0)
    --> ⊢ (↑t + 1) * … = (↑t + 1) * (… * mgo (m + 1 - (t + 1)) 0 h u 1 1)
    rw [exd,ih]
    --> ⊢ ↑(m + 1) * h * (↑((m + 1 - 1).choose t) * h ^ t * mgo (m + 1 - 1 - t) 0 h u 1 1) = …
    have:((m:ℝ)+1)*m.choose t=(m+1).choose (t+1)*(t+1) := by exact_mod_cast Nat.add_one_mul_choose_eq m t
    simp only [Nat.add_sub_cancel,Nat.add_sub_add_right,Nat.cast_succ,Nat.sub_zero]
    --> ⊢ (↑m + 1) * h * (↑(m.choose t) * h ^ t * mgo (m - t) 0 h u 1 1) = (↑t + 1) * (… * mgo (m - t) 0 h u 1 1)
    linear_combination h^(t+1)*mgo (m-t) 0 h u 1 1*this
lemma prod_eq (a A b B:ℝ) (m t:ℕ): qm_product a A m b B 0 t=ch m t*(1/(2*(a+b)))^t*(KK a A b B*mom a A b B (m-t)) := by
  simp only [qm_product,exc,ch,KK,mom]; /-> ⊢ rexp (-(a * b / (a + b)) * (A - B) ^ 2) * (↑(m.choose t) * (1 / (2 * (a + b))) ^ t * mgo (m - t) 0 (1 / (2 * (a + b))) (b * (B - A) / (a + b)) 1 1) = ↑(m.choose t) * (1 / (2 * (a + b))) ^ t * (rexp (-(a * b / (a + b)) * (A - B) ^ 2) * mgo (m - t) 0 (1 / (2 * (a + b))) (b * (B - A) / (a + b)) 1 1) -/ ring
lemma gc_eq (x:ℝ) (i:ℕ): ∀n, qm_gauss_coefficient n i x=gc n i*x^(2*i-n) := …  -- left out, as it's proved elsewhere
def sh (A B:ℝ) (j n:ℕ):ℝ:=ch j n*(A-B)^(j-n)
lemma shift (A B x:ℝ) {j r:ℕ} (h:j<r): (x-B)^j=∑n∈range r,sh A B j n*(x-A)^n := by
  rw [show x-B=(x-A)+(A-B) by ring,add_pow,←sum_subset (range_mono (show j+1≤r from h))]
  --> ⊢ ∑ m ∈ range (j + 1), (x - A) ^ m * (A - B) ^ (j - m) * ↑(j.choose m) = ∑ x_1 ∈ range (j + 1), sh A B j x_1 * (x - A) ^ x_1
  · refine sum_congr rfl fun n _=>?_
    --> n : ℕ;  x✝ : n ∈ range (j + 1)
    --> ⊢ (x - A) ^ n * (A - B) ^ (j - n) * ↑(j.choose n) = sh A B j n * (x - A) ^ n
    simp only [sh,ch]; /-> ⊢ (x - A) ^ n * (A - B) ^ (j - n) * ↑(j.choose n) = ↑(j.choose n) * (A - B) ^ (j - n) * (x - A) ^ n -/ ring
  --> ⊢ ∀ x_1 ∈ range r, x_1 ∉ range (j + 1) → sh A B j x_1 * (x - A) ^ x_1 = 0
  · intro n _ g; /-> n : ℕ;  a✝ : n ∈ range r;  g : n ∉ range (j + 1)  ⊢ sh A B j n * (x - A) ^ n = 0 -/ simp [sh,ch,Nat.choose_eq_zero_of_lt (show j<n by simpa using g)]
def ov (a A b B:ℝ) (i j:ℕ):ℝ:=(∑n∈range (j+1),sh A B j n*(KK a A b B*mom a A b B (i+n)))*√(π/(a+b))
lemma ov_eq {a b:ℝ} (h:0<a+b) (A B i j): ∫x,line a A i x*line b B j x=ov a A b B i j := by
  have this (x):line a A i x*line b B j x=∑n∈range (j+1),sh A B j n*(line a A (i+n) x*line b B 0 x) := by
    simp only [line]; rw [shift A B x (Nat.lt_succ_self j),sum_mul,mul_sum]
    --> ⊢ ∑ i_1 ∈ range j.succ, (x - A) ^ i * rexp (-a * (x - A) ^ 2) * (sh A B j i_1 * (x - A) ^ i_1 * rexp (-b * (x - B) ^ 2)) = ∑ n ∈ range (j + 1), sh A B j n * ((x - A) ^ (i + n) * rexp (-a * (x - A) ^ 2) * ((x - B) ^ 0 * rexp (-b * (x - B) ^ 2)))
    exact sum_congr rfl fun _ _=>by ring
  rw [funext this,integral_finsetSum _ fun _ _=>(integrable_line_mul h).const_mul _]
  --> ⊢ ∑ i_1 ∈ range (j + 1), ∫ (a_1 : ℝ), sh A B j i_1 * (line a A (i + i_1) a_1 * line b B 0 a_1) = ov a A b B i j
  simp [integral_const_mul,line_overlap h,qm_overlap,prod_eq,ov,sum_mul,ch,mul_assoc]
lemma invsq {p r:ℝ} (hp:0<p) (hr:0<r): ∫w in Set.Ioo (0:ℝ) 1,2*p/w^3*exp (-(p/w^2-p)*r)=1/r := by
  have im:(fun w:ℝ=>p/w^2-p) '' Set.Ioo 0 1=Set.Ioi 0 := by
    ext s; constructor
    --> s : ℝ  ⊢ s ∈ (fun w => p / w ^ 2 - p) '' Set.Ioo 0 1 → s ∈ Set.Ioi 0
    · rintro ⟨w,⟨a,b⟩,rfl⟩
      --> w : ℝ;  a : 0 < w;  b : w < 1  ⊢ (fun w => p / w ^ 2 - p) w ∈ Set.Ioi 0
      simp only [Set.mem_Ioi,sub_pos]; rw [lt_div_iff₀ (by positivity)]
      --> ⊢ p * w ^ 2 < p
      exact mul_lt_of_lt_one_right hp (by nlinarith)
    --> s : ℝ  ⊢ s ∈ Set.Ioi 0 → s ∈ (fun w => p / w ^ 2 - p) '' Set.Ioo 0 1
    · intro (h:0<s)
      --> h : 0 < s
      refine ⟨√(p/(p+s)),⟨by positivity,?_⟩,?_⟩
      --> ⊢ √(p / (p + s)) < 1
      · rw [sqrt_lt' one_pos,div_lt_iff₀ (by positivity)]; /-> ⊢ p < 1 ^ 2 * (p + s) -/ linarith
      --> ⊢ (fun w => p / w ^ 2 - p) √(p / (p + s)) = s
      · simp only []; rw [sq_sqrt (by positivity)]; field_simp; /-> ⊢ p + s - p = s -/ ring
  have:=integral_image_eq_integral_abs_deriv_smul (s:=Set.Ioo 0 1) (f:=fun w:ℝ=>p/w^2-p) (f':=fun w=> -(2*p/w^3)) measurableSet_Ioo
    (fun w ⟨a,_⟩=>((((hasDerivAt_const w p).fun_div (hasDerivAt_pow 2 w) (by positivity)).sub_const p).congr_deriv (by norm_num; field_simp)).hasDerivWithinAt)
    (fun x ⟨a,_⟩ y ⟨b,_⟩ h=>by simp only [sub_left_inj] at h; field_simp at h; nlinarith) (fun s=>exp (-r*s))
  --> this : ∫ (x : ℝ) in (fun w => p / w ^ 2 - p) '' Set.Ioo 0 1, rexp (-r * x) = ∫ (x : ℝ) in Set.Ioo 0 1, |(-(2 * p / x ^ 3))| • rexp (-r * (p / x ^ 2 - p))
  rw [im,integral_exp_mul_Ioi (by linarith)] at this
  --> this : -rexp (-r * 0) / -r = ∫ (x : ℝ) in Set.Ioo 0 1, |(-(2 * p / x ^ 3))| • rexp (-r * (p / x ^ 2 - p))
  refine Eq.trans ?_ (this.symm.trans (by simp))
  --> ⊢ … = ∫ (x : ℝ) in Set.Ioo 0 1, |(-(2 * p / x ^ 3))| • rexp (-r * (p / x ^ 2 - p))
  refine setIntegral_congr_fun measurableSet_Ioo fun w ⟨a,_⟩=>?_
  --> w : ℝ;  x✝ : w ∈ Set.Ioo 0 1;  a : 0 < w;  right✝ : w < 1
  --> ⊢ 2 * p / w ^ 3 * rexp (-(p / w ^ 2 - p) * r) = |(-(2 * p / w ^ 3))| • rexp (-r * (p / w ^ 2 - p))
  simp only [abs_neg,smul_eq_mul]; rw [abs_of_pos (by positivity)]; congr 2; /-> ⊢ -(p / w ^ 2 - p) * r = -r * (p / w ^ 2 - p) -/ ring
def Wt (w:ℕ) (C x:Space):ℝ:=if w=0 then 1/‖x-C‖ else 1/‖x-C‖*(1/‖x-C‖)
@[fun_prop] lemma wWt (w C):Weight (Wt w C) := by
  unfold Wt; /-> ⊢ Weight fun x => if w = 0 then 1 / ‖x - C‖ else 1 / ‖x - C‖ * (1 / ‖x - C‖) -/ split_ifs <;> fun_prop
@[fun_prop] lemma wWt2 (C):Weight₂ (Wt 0 C) := by
  unfold Wt; simp only [if_true]; /-> ⊢ Weight₂ fun x => 1 / ‖x - C‖ -/ fun_prop
lemma herm2 {p:ℝ} (hp:0<p) (l) (P C:Space): ∫x,Wt 1 C x*hermiteGauss p l (P-x)=2*π*√(π/p)*∫w in (0:ℝ)..1,hermiteGauss (p*(1-w^2)) l (P-C) := by
  let k (x:Space) (w:ℝ):=2*p/w^3*exp (-(p/w^2-p)*‖x-C‖^2)
  have e:∀ᵐx, (∫w in Set.Ioo 0 1,k x w)=Wt 1 C x ∧ Wt 1 C x≠0 := by
    filter_upwards [volume.ae_ne C] with x h
    --> x : Space;  h : x ≠ C
    have:0<‖x-C‖:=norm_pos_iff.2 (sub_ne_zero.2 h)
    exact ⟨(invsq hp (by positivity)).trans (by simp [Wt,sq]),by simp [Wt,this.ne']⟩
  have i:Integrable (Function.uncurry fun x w=>k x w*hermiteGauss p l (P-x)) (volume.prod (volume.restrict (Set.Ioo 0 1))) := by
    have m:Continuous fun z:Space×ℝ=>hermiteGauss p l (P-z.1):=by fun_prop
    refine (integrable_prod_iff (Measurable.aestronglyMeasurable (Measurable.mul (f:=fun z:Space×ℝ=>k z.1 z.2) (by simp only [k]; fun_prop) m.measurable))).2 ⟨?_,?_⟩
    --> ⊢ ∀ᵐ (x : Space), Integrable (fun y => ((fun z => k z.1 z.2) * fun z => hermiteGauss p l (P - z.1)) (x, y)) (volume.restrict (Set.Ioo 0 1))
    · filter_upwards [e] with x h
      --> x : Space;  h : ∫ (w : ℝ) in Set.Ioo 0 1, k x w = Wt 1 C x ∧ Wt 1 C x ≠ 0
      exact (Integrable.of_integral_ne_zero (h.1.trans_ne h.2)).mul_const (hermiteGauss p l (P-x))
    --> ⊢ Integrable (fun x => ∫ (y : ℝ) in Set.Ioo 0 1, ‖((fun z => k z.1 z.2) * fun z => hermiteGauss p l (P - z.1)) (x, y)‖ ∂volume) volume
    · refine ((wWt 1 C).mul_rapid (HermiteGaussian.rapid (l:=l) (P:=P) hp)).integrable.norm.congr ?_
      --> ⊢ (fun a => ‖Wt 1 C a * hermiteGauss p l (P - a)‖) =ᵐ[volume] fun x => …
      filter_upwards [e] with x h
      --> x : Space;  h : ∫ (w : ℝ) in Set.Ioo 0 1, k x w = Wt 1 C x ∧ Wt 1 C x ≠ 0
      --> ⊢ ‖Wt 1 C x * hermiteGauss p l (P - x)‖ = …
      simp only [Pi.mul_apply,norm_mul,integral_mul_const]
      --> ⊢ ‖Wt 1 C x‖ * ‖hermiteGauss p l (P - x)‖ = (∫ (a : ℝ) in Set.Ioo 0 1, ‖k x a‖ ∂volume) * ‖hermiteGauss p l (P - x)‖
      congr 1
      --> ⊢ ‖Wt 1 C x‖ = ∫ (a : ℝ) in Set.Ioo 0 1, ‖k x a‖ ∂volume
      rw [norm_of_nonneg (by unfold Wt; positivity),←h.1]
      --> ⊢ ∫ (w : ℝ) in Set.Ioo 0 1, k x w = ∫ (a : ℝ) in Set.Ioo 0 1, ‖k x a‖ ∂volume
      exact setIntegral_congr_fun measurableSet_Ioo fun w ⟨a,_⟩=>(norm_of_nonneg (by simp only [k]; positivity)).symm
  trans ∫x,∫w in Set.Ioo 0 1,k x w*hermiteGauss p l (P-x)
  --> ⊢ … = ∫ (x : Space), ∫ (w : ℝ) in Set.Ioo 0 1, k x w * hermiteGauss p l (P - x)
  · apply integral_congr_ae; filter_upwards [e] with x h; /-> x : Space;  h : ∫ (w : ℝ) in Set.Ioo 0 1, k x w = Wt 1 C x ∧ Wt 1 C x ≠ 0  ⊢ Wt 1 C x * hermiteGauss p l (P - x) = ∫ (w : ℝ) in Set.Ioo 0 1, k x w * hermiteGauss p l (P - x) -/ rw [integral_mul_const,h.1]
  --> ⊢ ∫ (x : Space), ∫ (w : ℝ) in Set.Ioo 0 1, k x w * hermiteGauss p l (P - x) = …
  rw [integral_integral_swap i,intervalIntegral.integral_of_le zero_le_one,integral_Ioc_eq_integral_Ioo,←integral_const_mul]
  --> ⊢ ∫ (y : ℝ) in Set.Ioo 0 1, ∫ (x : Space), k x y * hermiteGauss p l (P - x) = ∫ (a : ℝ) in Set.Ioo 0 1, 2 * π * √(π / p) * hermiteGauss (p * (1 - a ^ 2)) l (P - C) ∂volume
  refine setIntegral_congr_fun measurableSet_Ioo fun w ⟨a,b⟩=>?_
  --> w : ℝ;  x✝ : w ∈ Set.Ioo 0 1;  a : 0 < w;  b : w < 1
  --> ⊢ ∫ (x : Space), k x w * hermiteGauss p l (P - x) = 2 * π * √(π / p) * hermiteGauss (p * (1 - w ^ 2)) l (P - C)
  simp only [k,mul_assoc,integral_const_mul]
  --> ⊢ 2 * p / w ^ 3 * ∫ (a : Space), rexp (-(p / w ^ 2 - p) * ‖a - C‖ ^ 2) * hermiteGauss p l (P - a) = 2 * (π * (√(π / p) * …))
  rw [hermiteGauss_gaussian hp (by rw [sub_nonneg,le_div_iff₀ (by positivity)]; exact mul_le_of_le_one_right hp.le (by nlinarith)),add_sub_cancel,
    show p*(p/w^2-p)/(p/w^2)=p*(1-w^2) by field_simp,show π/(p/w^2)=π/p*w^2 by field_simp,pow_succ (√_) 2,sq_sqrt (by positivity),sqrt_mul (by positivity),sqrt_sq a.le]
  --> ⊢ 2 * p / w ^ 3 * (π / p * w ^ 2 * (√(π / p) * w) * …) = 2 * (π * (√(π / p) * hermiteGauss (p * (1 - w ^ 2)) l (P - C)))
  field_simp
lemma herm {p:ℝ} (hp:0<p) (w l) (P C:Space): ∫x,Wt w C x*hermiteGauss p l (P-x)=
    ∑i∈range (l 0+1),qm_gauss_coefficient (l 0) i ((P-C) 0)*∑j∈range (l 1+1),qm_gauss_coefficient (l 1) j ((P-C) 1)*∑k∈range (l 2+1),qm_gauss_coefficient (l 2) k ((P-C) 2)*FF w p (p*((P-C) 0^2+(P-C) 1^2+(P-C) 2^2)) (i+j+k) := by
  by_cases h:w=0
  --> h : w = 0
  · simp only [Wt,FF,h,if_true,hermiteGauss_coulomb hp,hermiteCoulomb_eq_sum,mul_sum,zero_add]
    iterate 3 refine sum_congr rfl fun _ _=>?_
    --> x✝⁴ : x✝⁵ ∈ range (l 0 + 1);  x✝² : x✝³ ∈ range (l 1 + 1);  x✝ : x✝¹ ∈ range (l 2 + 1)  ⊢ (long)
    ring
  --> h : ¬w = 0
  rw [show Wt w C=Wt 1 C by ext; simp [Wt,h],herm2 hp]
  --> ⊢ 2 * π * √(π / p) * ∫ (w : ℝ) in 0..1, hermiteGauss (p * (1 - w ^ 2)) l (P - C) = …
  generalize P-C=X
  --> X : Space
  --> ⊢ 2 * π * √(π / p) * ∫ (w : ℝ) in 0..1, hermiteGauss (p * (1 - w ^ 2)) l X = ∑ i ∈ range (l 0 + 1), qm_gauss_coefficient (l 0) i (X.ofLp 0) * ∑ j ∈ range (l 1 + 1), qm_gauss_coefficient (l 1) j (X.ofLp 1) * ∑ k ∈ range (l 2 + 1), qm_gauss_coefficient (l 2) k (X.ofLp 2) * FF w p (p * (X.ofLp 0 ^ 2 + X.ofLp 1 ^ 2 + X.ofLp 2 ^ 2)) (i + j + k)
  generalize hx:p*(X 0^2+X 1^2+X 2^2)=x
  --> x : ℝ;  hx : p * (X.ofLp 0 ^ 2 + X.ofLp 1 ^ 2 + X.ofLp 2 ^ 2) = x
  --> ⊢ … = ∑ i ∈ range (l 0 + 1), … * ∑ j ∈ range (l 1 + 1), … * ∑ k ∈ range (l 2 + 1), … * FF w p x (i + j + k)
  have f (n):FF w p x n=∫t in (0:ℝ)..1,2*π*√(π/p)*(-2*(p*(1-t^2)))^n*(exp (-x)*exp (- -x*t^2)) := by
    simp only [FF,h,if_false,boys,←intervalIntegral.integral_const_mul]
    --> ⊢ 2 * π * √(π / p) * rexp (-x) * (-2 * p) ^ n * ∑ x_1 ∈ range (n + 1), ∫ (x_2 : ℝ) in 0..1, sch n x_1 * (x_2 ^ (2 * x_1) * rexp (- -x * x_2 ^ 2)) = …
    rw [←intervalIntegral.integral_finsetSum (fun _ _=>Continuous.intervalIntegrable (by fun_prop) _ _),←intervalIntegral.integral_const_mul]
    --> ⊢ ∫ (x_1 : ℝ) in 0..1, … * ∑ i ∈ range (n + 1), sch n i * (x_1 ^ (2 * i) * rexp (- -x * x_1 ^ 2)) = …
    congr 1; ext t
    --> t : ℝ  ⊢ … * ∑ i ∈ range (n + 1), sch n i * (t ^ (2 * i) * rexp (- -x * t ^ 2)) = …
    rw [show -2*(p*(1-t^2))=(-2*p)*(-1*t^2+1) by ring,mul_pow (-2*p),add_pow]
    --> ⊢ … = 2 * π * √(π / p) * ((-2 * p) ^ n * ∑ m ∈ range (n + 1), (-1 * t ^ 2) ^ m * 1 ^ (n - m) * ↑(n.choose m)) * (rexp (-x) * rexp (- -x * t ^ 2))
    simp only [mul_sum,sum_mul,sch,mul_pow,one_pow]
    --> ⊢ ∑ i ∈ range (n + 1), 2 * π * √(π / p) * rexp (-x) * ((-2) ^ n * p ^ n) * ((-1) ^ i * ↑(n.choose i) * (t ^ (2 * i) * rexp (- -x * t ^ 2))) = ∑ i ∈ range (n + 1), 2 * π * √(π / p) * ((-2) ^ n * p ^ n * ((-1) ^ i * (t ^ 2) ^ i * 1 * ↑(n.choose i))) * (rexp (-x) * rexp (- -x * t ^ 2))
    exact sum_congr rfl fun _ _=>by ring
  simp (disch:=exact fun _ _=>Continuous.intervalIntegrable (by fun_prop) _ _) only [f,←intervalIntegral.integral_const_mul,←intervalIntegral.integral_finsetSum]
  --> ⊢ ∫ (x : ℝ) in 0..1, 2 * π * √(π / p) * hermiteGauss (p * (1 - x ^ 2)) l X = ∫ (x_1 : ℝ) in 0..1, ∑ i ∈ range (l 0 + 1), … * ∑ i_1 ∈ range (l 1 + 1), qm_gauss_coefficient (l 1) i_1 (X.ofLp 1) * ∑ i_2 ∈ range (l 2 + 1), qm_gauss_coefficient (l 2) i_2 (X.ofLp 2) * (2 * π * √(π / p) * (-2 * (p * (1 - x_1 ^ 2))) ^ (i + i_1 + i_2) * (rexp (-x) * rexp (- -x * x_1 ^ 2)))
  congr 1; ext t
  --> t : ℝ
  --> ⊢ 2 * π * √(π / p) * hermiteGauss (p * (1 - t ^ 2)) l X = ∑ i ∈ range (l 0 + 1), … * ∑ i_1 ∈ range (l 1 + 1), … * ∑ i_2 ∈ range (l 2 + 1), … * (2 * π * √(π / p) * (-2 * (p * (1 - t ^ 2))) ^ (i + i_1 + i_2) * (rexp (-x) * rexp (- -x * t ^ 2)))
  have:exp (-x)*exp (- -x*t^2)=exp (-(p*(1-t^2))*X 0^2)*exp (-(p*(1-t^2))*X 1^2)*exp (-(p*(1-t^2))*X 2^2) := by
    simp only [←exp_add,←hx]; congr 1; /-> ⊢ -(p * (X.ofLp 0 ^ 2 + X.ofLp 1 ^ 2 + X.ofLp 2 ^ 2)) + - -(p * (X.ofLp 0 ^ 2 + X.ofLp 1 ^ 2 + X.ofLp 2 ^ 2)) * t ^ 2 = -(p * (1 - t ^ 2)) * X.ofLp 0 ^ 2 + -(p * (1 - t ^ 2)) * X.ofLp 1 ^ 2 + -(p * (1 - t ^ 2)) * X.ofLp 2 ^ 2 -/ ring
  rw [this,hermiteGauss_eq_prod,Fin.prod_univ_three,mul_assoc (D _ _ _)]
  --> ⊢ 2 * π * √(π / p) * (D (l 0) (p * (1 - t ^ 2)) (X.ofLp 0) * (D (l 1) (p * (1 - t ^ 2)) (X.ofLp 1) * D (l 2) (p * (1 - t ^ 2)) (X.ofLp 2))) = ∑ i ∈ range (l 0 + 1), … * ∑ i_1 ∈ range (l 1 + 1), … * ∑ i_2 ∈ range (l 2 + 1), … * (… * (rexp (-(p * (1 - t ^ 2)) * X.ofLp 0 ^ 2) * rexp (-(p * (1 - t ^ 2)) * X.ofLp 1 ^ 2) * rexp (-(p * (1 - t ^ 2)) * X.ofLp 2 ^ 2)))
  simp only [D_eq_sum (Nat.lt_succ_self _),sum_mul]
  simp only [mul_sum]
  iterate 3 refine sum_congr rfl fun _ _=>?_
  --> x✝⁴ : x✝⁵ ∈ range (l 0 + 1);  x✝² : x✝³ ∈ range (l 1 + 1);  x✝ : x✝¹ ∈ range (l 2 + 1)  ⊢ (long)
  simp only [pow_add]; ac_rfl
def HH (a A b B Y:ℝ) (m i:ℕ):ℝ:=∑n∈range (m+1-i),ch m (i+n)*(1/(2*(a+b)))^(i+n)*(KK a A b B*mom a A b B (m-(i+n)))*(gc (i+n) i*Y^(2*i-(i+n)))
lemma HH_eq (a A b B Y m) (f:ℕ→ℝ): ∑i∈range (m+1),HH a A b B Y m i*f i=∑t∈range (m+1),qm_product a A m b B 0 t*∑i∈range (t+1),qm_gauss_coefficient t i Y*f i := by
  simp only [HH,←prod_eq,←gc_eq,sum_mul,mul_sum]
  --> ⊢ ∑ x ∈ range (m + 1), ∑ i ∈ range (m + 1 - x), qm_product a A m b B 0 (x + i) * qm_gauss_coefficient (x + i) x Y * f x = ∑ x ∈ range (m + 1), ∑ i ∈ range (x + 1), qm_product a A m b B 0 x * (qm_gauss_coefficient x i Y * f i)
  rw [←sum_range_diag_flip]
  --> ⊢ ∑ m_1 ∈ range (m + 1), ∑ k ∈ range (m_1 + 1), qm_product a A m b B 0 (k + (m_1 - k)) * qm_gauss_coefficient (k + (m_1 - k)) k Y * f k = …
  refine sum_congr rfl fun t _=>sum_congr rfl fun i h=>?_
  --> t : ℕ;  x✝ : t ∈ range (m + 1);  i : ℕ;  h : i ∈ range (t + 1)
  --> ⊢ qm_product a A m b B 0 (i + (t - i)) * qm_gauss_coefficient (i + (t - i)) i Y * f i = qm_product a A m b B 0 t * (qm_gauss_coefficient t i Y * f i)
  rw [show i+(t-i)=t by have:=mem_range.1 h; omega]; /-> ⊢ qm_product a A m b B 0 t * qm_gauss_coefficient t i Y * f i = … -/ ring
lemma sw (s t:Finset ℕ) (a b:ℕ→ℝ) (f:ℕ→ℕ→ℝ): ∑i∈s,a i*∑j∈t,b j*f i j=∑j∈t,b j*∑i∈s,a i*f i j := by
  simp only [mul_sum]; rw [sum_comm]; simp only [mul_left_comm]
def R (c:ℕ):Space:=!₂[NX c 0,NX c 1,NX c 2]
def YY (a b:ℝ) (A B c k:ℕ):ℝ:=(a*NX A k+b*NX B k)/(a+b)-NX c k
def XX (a b:ℝ) (A B c:ℕ):ℝ:=(a+b)*(YY a b A B c 0^2+YY a b A B c 1^2+YY a b A B c 2^2)
def H3 (a b:ℝ) (A B c k:ℕ):=HH a (NX A k) b (NX B k) (YY a b A B c k)
lemma pot {a b:ℝ} (h:0<a+b) (w A B c l m n): ∫x,Wt w (R c) x*(gto a (R A) ![l,m,n] x*gto b (R B) ![0,0,0] x)=
    ∑i∈range (l+1),H3 a b A B c 0 l i*∑j∈range (m+1),H3 a b A B c 1 m j*∑k∈range (n+1),H3 a b A B c 2 n k*FF w (a+b) (XX a b A B c) (i+j+k) := by
  rw [gto_potential h (wWt _ _)]
  --> ⊢ (hermiteSum a (R A) ![l, m, n] b (R B) ![0, 0, 0] fun t => ∫ (x : Space), Wt w (R c) x * hermiteGauss (a + b) t (productCentre a (R A) b (R B) - x)) = …
  simp only [H3,HH_eq,hermiteSum,herm h,Matrix.cons_val]
  refine sum_congr rfl fun t _=>congrArg _ ?_
  --> t : ℕ;  x✝ : t ∈ range (l + 1)  ⊢ (long)
  rw [sw (range (t+1))]
  refine sum_congr rfl fun u _=>congrArg _ ?_
  --> u : ℕ;  x✝ : u ∈ range (m + 1)  ⊢ (long)
  rw [sw]
  refine sum_congr rfl fun i _=>congrArg₂ _ rfl ?_
  --> i : ℕ;  x✝ : i ∈ range (t + 1)  ⊢ (long)
  rw [sw]; rfl
def op (u k:ℕ) (a:ℝ) (i:ℕ) (f:ℕ→ℝ):ℝ:=if u=k+1 then i*((i:ℝ)-1)*f (i-2)-2*a*(2*(i:ℝ)+1)*f i+4*a^2*f (i+2) else f i
lemma op0 (k a i f):op 0 k a i f=f i:=by simp [op]
def Ev {X} [MeasureSpace X] (f:X→ℝ) (v:ℝ):=Integrable f ∧ ∫x,f x=v
lemma evop {X} [MeasureSpace X] {f:ℕ→X→ℝ} {v:ℕ→ℝ} (u k a i) (h:∀i,Ev (f i) (v i)):Ev (fun x=>op u k a i (f · x)) (op u k a i v) := by
  unfold op; split_ifs
  --> h✝ : u = k + 1
  --> ⊢ Ev (fun x => ↑i * (↑i - 1) * (fun x_1 => f x_1 x) (i - 2) - 2 * a * (2 * ↑i + 1) * (fun x_1 => f x_1 x) i + 4 * a ^ 2 * (fun x_1 => f x_1 x) (i + 2)) (↑i * (↑i - 1) * v (i - 2) - 2 * a * (2 * ↑i + 1) * v i + 4 * a ^ 2 * v (i + 2))
  · have g (i c):=(h i).1.const_mul c
    --> g : ∀ (i : ℕ) (c : ℝ), Integrable (fun x => c * f i x) volume
    refine ⟨((g _ _).sub (g _ _)).add (g _ _),?_⟩
    --> ⊢ ∫ (x : X), … x = … + 4 * a ^ 2 * v (i + 2)
    rw [integral_add (by exact (g _ _).sub (g _ _)) (g _ _),integral_sub (g _ _) (g _ _)]
    --> ⊢ ((∫ (a : X), ↑i * (↑i - 1) * f (i - 2) a) - ∫ (a_1 : X), 2 * a * (2 * ↑i + 1) * f i a_1) + ∫ (a_1 : X), 4 * a ^ 2 * f (i + 2) a_1 = …
    simp only [integral_const_mul,(h _).2]
  --> h✝ : ¬u = k + 1  ⊢ Ev (fun x => (fun x_1 => f x_1 x) i) (v i)
  · exact h i
def pr (u:ℕ) (a:ℝ) (c i j k:ℕ) (x:Space):ℝ:=op u 0 a i (line a (NX c 0) · (x 0))*op u 1 a j (line a (NX c 1) · (x 1))*op u 2 a k (line a (NX c 2) · (x 2))
lemma pr0 (a c i j k):pr 0 a c i j k=gto a (R c) ![i,j,k] := by
  ext x; /-> x : Space  ⊢ pr 0 a c i j k x = gto a (R c) ![i, j, k] x -/ simp [pr,op0,gto_eq_prod,Fin.prod_univ_three,R]
lemma pro (u a c i j k):pr u a c i j k=fun x=>op u 0 a i fun i=>op u 1 a j fun j=>op u 2 a k fun k=>pr 0 a c i j k x := by
  ext x; simp only [pr,op0]; unfold op; split_ifs <;> first | omega | ring
lemma prR {a:ℝ} (h:0<a) (u c i j k):Rapid (pr u a c i j k) := by
  rw [pro]; simp only [pr0,op]; apply Trial.rapid; split_ifs <;> first | omega | fun_prop (disch:=assumption)
def I (W f g:Space→ℝ):ℝ:=∫x,W x*(f x*g x)
lemma Ic (W f g):I W f g=I W g f:=by simp only [I,mul_comm]
def O2 (a b:ℝ) (A B u v k i j:ℕ):ℝ:=op u k a i fun i=>op v k b j fun j=>ov a (NX A k) b (NX B k) i j
lemma opm (u k a i f c):op u k a i f*c=op u k a i fun i=>f i*c:=by unfold op; /-> ⊢ (if u = k + 1 then ↑i * (↑i - 1) * f (i - 2) - 2 * a * (2 * ↑i + 1) * f i + 4 * a ^ 2 * f (i + 2) else f i) * c = if u = k + 1 then ↑i * (↑i - 1) * (fun i => f i * c) (i - 2) - 2 * a * (2 * ↑i + 1) * (fun i => f i * c) i + 4 * a ^ 2 * (fun i => f i * c) (i + 2) else (fun i => f i * c) i -/ split_ifs <;> ring
lemma mop (u k a i f c):c*op u k a i f=op u k a i fun i=>c*f i:=by unfold op; /-> ⊢ (c * if u = k + 1 then ↑i * (↑i - 1) * f (i - 2) - 2 * a * (2 * ↑i + 1) * f i + 4 * a ^ 2 * f (i + 2) else f i) = if u = k + 1 then ↑i * (↑i - 1) * (fun i => c * f i) (i - 2) - 2 * a * (2 * ↑i + 1) * (fun i => c * f i) i + 4 * a ^ 2 * (fun i => c * f i) (i + 2) else (fun i => c * f i) i -/ split_ifs <;> ring
lemma prO {a b:ℝ} (h:0<a+b) (u v A B i j k l m n):I (fun _=>1) (pr u a A i j k) (pr v b B l m n)=O2 a b A B u v 0 i l*O2 a b A B u v 1 j m*O2 a b A B u v 2 k n := by
  let f (k i j:ℕ) (x:ℝ):=op u k a i (line a (NX A k) · x)*op v k b j (line b (NX B k) · x)
  have e (k i j):∫x,f k i j x=O2 a b A B u v k i j := by
    simp only [f,opm]; simp only [mop]
    --> ⊢ (∫ (x : ℝ), op u k a i fun i => op v k b j fun i_1 => line a (NX A k) i x * line b (NX B k) i_1 x) = O2 a b A B u v k i j
    exact (evop u k a i fun i=>evop v k b j fun j=>⟨integrable_line_mul h,ov_eq h _ _ i j⟩).2
  have:=integral_prod_coord ![f 0 i l,f 1 j m,f 2 k n]
  --> this : ∫ (x : Space), ∏ k_1, ![f 0 i l, f 1 j m, f 2 k n] k_1 (x.ofLp k_1) = ∏ k_1, ∫ (x : ℝ), ![f 0 i l, f 1 j m, f 2 k n] k_1 x
  simp only [Fin.prod_univ_three,Matrix.cons_val,e] at this
  --> this : ∫ (x : Space), f 0 i l (x.ofLp 0) * f 1 j m (x.ofLp 1) * f 2 k n (x.ofLp 2) = O2 a b A B u v 0 i l * O2 a b A B u v 1 j m * O2 a b A B u v 2 k n
  rw [←this,I]; congr 1; ext x; simp only [f,pr]; ring
def cmb {ι} (s:Finset ι) (c:ι→ℝ) (f:ι→Space→ℝ) (x:Space):ℝ:=∑i∈s,c i*f i x
lemma cmbR {ι} {s:Finset ι} {c f} (h:∀i∈s,Rapid (f i)):Rapid (cmb s c f):=
  Rapid.sum _ fun i hi=>by have:=h i hi; /-> this : Rapid (f i)  ⊢ Rapid fun x => c i * f i x -/ fun_prop
lemma Il {ι} {s:Finset ι} {c f W g} (w:Weight W) (h:∀i∈s,Rapid (f i)) (hg:Rapid g):I W (cmb s c f) g=∑i∈s,c i*I W (f i) g := by
  simp only [I,←integral_const_mul]
  --> ⊢ ∫ (x : Space), W x * (cmb s c f x * g x) = ∑ i ∈ s, ∫ (a : Space), c i * (W a * (f i a * g a))
  rw [←integral_finsetSum _ fun i hi=>by have:=h i hi; /-> i : ι;  hi : i ∈ s;  this : Rapid (f i)  ⊢ Integrable (fun a => c i * (W a * (f i a * g a))) volume -/ fun_prop]
  --> ⊢ ∫ (x : Space), W x * (cmb s c f x * g x) = ∫ (a : Space), ∑ i ∈ s, c i * (W a * (f i a * g a))
  congr 1; ext x; simp only [cmb,sum_mul,mul_sum]; /-> x : Space  ⊢ ∑ i ∈ s, W x * (c i * f i x * g x) = ∑ i ∈ s, c i * (W x * (f i x * g x)) -/ exact sum_congr rfl fun _ _=>by ring
lemma II {ι κ} {s:Finset ι} {t:Finset κ} {c d f W g} (w:Weight W) (h:∀i∈s,Rapid (f i)) (hg:∀i∈t,Rapid (g i)):I W (cmb s c f) (cmb t d g)=∑i∈s,c i*∑j∈t,d j*I W (f i) (g j) := by
  rw [Il w h (cmbR hg)]
  --> ⊢ ∑ i ∈ s, c i * I W (f i) (cmb t d g) = ∑ i ∈ s, c i * ∑ j ∈ t, d j * I W (f i) (g j)
  refine sum_congr rfl fun i hi=>?_
  --> i : ι;  hi : i ∈ s  ⊢ c i * I W (f i) (cmb t d g) = c i * ∑ j ∈ t, d j * I W (f i) (g j)
  rw [Ic,Il w hg (h i hi)]; /-> ⊢ c i * ∑ i_1 ∈ t, d i_1 * I W (g i_1) (f i) = c i * ∑ j ∈ t, d j * I W (f i) (g j) -/ simp only [Ic W (f i)]
structure Nice (f:ℕ→Space→ℝ):Prop where
  t:Trial (f 0)
  r:∀u,Rapid (f u)
  e:∀g,Trial g→form₁ (fun _=>0) (f 0) g= -(∑u∈range 3,I (fun _=>1) (f (u+1)) g)/2
lemma cmbN {ι} {s:Finset ι} {c} {f:ι→ℕ→Space→ℝ} (h:∀i∈s,Nice (f i)):Nice fun u=>cmb s c (f · u) := by
  refine ⟨Trial.sum _ fun i hi=>by have:=(h i hi).t; fun_prop,fun u=>cmbR fun i hi=>(h i hi).r u,fun g hg=>?_⟩
  --> g : Space → ℝ;  hg : Trial g
  --> ⊢ form₁ (fun x => 0) (cmb s c fun x => f x 0) g = (-∑ u ∈ range 3, I (fun x => 1) (cmb s c fun x => f x (u + 1)) g) / 2
  refine (form₁_sum (by fun_prop) s c (fun i hi=>(h i hi).t) hg).trans ?_
  --> ⊢ ∑ i ∈ s, c i * form₁ (fun x => 0) (f i 0) g = …
  simp only [fun u=>Il (c:=c) (W:=fun _=>1) (by fun_prop) (fun i hi=>(h i hi).r u) hg.rapid]
  --> ⊢ … = (-∑ x ∈ range 3, ∑ i ∈ s, c i * I (fun x => 1) (f i (x + 1)) g) / 2
  rw [sum_comm,←sum_neg_distrib,sum_div]
  --> ⊢ … = ∑ i ∈ s, (-∑ x ∈ range 3, …) / 2
  refine sum_congr rfl fun i hi=>?_
  --> i : ι;  hi : i ∈ s
  --> ⊢ c i * form₁ (fun x => 0) (f i 0) g = (-∑ x ∈ range 3, c i * I (fun x => 1) (f i (x + 1)) g) / 2
  rw [(h i hi).e g hg,←mul_sum]; /-> ⊢ c i * ((-∑ u ∈ range 3, I (fun x => 1) (f i (u + 1)) g) / 2) = -(c i * ∑ i_1 ∈ range 3, I (fun x => 1) (f i (i_1 + 1)) g) / 2 -/ ring
lemma prN {a:ℝ} (h:0<a) (c i j k):Nice (pr · a c i j k) := by
  have t:Trial (pr 0 a c i j k):=by rw [pr0]; /-> ⊢ Trial (gto a (R c) ![i, j, k]) -/ fun_prop (disch:=assumption)
  have r (u):=prR h u c i j k
  --> r : ∀ (u : ℕ), Rapid (pr u a c i j k)
  refine ⟨t,r,fun g hg=>?_⟩
  --> g : Space → ℝ;  hg : Trial g
  --> ⊢ form₁ (fun x => 0) (pr 0 a c i j k) g = (-∑ u ∈ range 3, I (fun x => 1) (pr (u + 1) a c i j k) g) / 2
  have r1:=r 1; have r2:=r 2; have r3:=r 3
  --> r1 : Rapid (pr 1 a c i j k);  r2 : Rapid (pr 2 a c i j k);  r3 : Rapid (pr 3 a c i j k)
  rw [green₁ (h:=fun x=>(-1/2)*(pr 1 a c i j k x+pr 2 a c i j k x+pr 3 a c i j k x)) [] (by fun_prop) t hg (by fun_prop) (fun x _=>by rw [pr0]; apply ContDiff.contDiffAt; /-> x : Space;  x✝ : x ∉ []  ⊢ ContDiff ℝ 2 (gto a (R c) ![i, j, k]) -/ fun_prop)]
  --> ⊢ ∫ (x : Space), -1 / 2 * (pr 1 a c i j k x + pr 2 a c i j k x + pr 3 a c i j k x) * g x = …
  · simp (disch:=fun_prop) only [I,sum_range_succ,sum_range_zero,one_mul,mul_assoc,integral_const_mul,add_mul,integral_add]; /-> ⊢ -1 / 2 * (((∫ (a_1 : Space), pr 1 a c i j k a_1 * g a_1) + ∫ (a_1 : Space), pr 2 a c i j k a_1 * g a_1) + ∫ (a_1 : Space), pr 3 a c i j k a_1 * g a_1) = -(((0 + ∫ (x : Space), pr (0 + 1) a c i j k x * g x) + ∫ (x : Space), pr (1 + 1) a c i j k x * g x) + ∫ (x : Space), pr (2 + 1) a c i j k x * g x) / 2 -/ ring
  --> ⊢ ∀ x ∉ [], -lap (pr 0 a c i j k) x / 2 + 0 * pr 0 a c i j k x = -1 / 2 * (pr 1 a c i j k x + pr 2 a c i j k x + pr 3 a c i j k x)
  · intro x _
    --> x : Space;  a✝ : x ∉ []
    rw [pr0,lap_gto]
    --> ⊢ -(fun x => ∑ k_1, (↑(![i, j, k] k_1) * (↑(![i, j, k] k_1) - 1) * gto a (R c) (Function.update ![i, j, k] k_1 (![i, j, k] k_1 - 2)) x - 2 * a * (2 * ↑(![i, j, k] k_1) + 1) * gto a (R c) ![i, j, k] x + 4 * a ^ 2 * gto a (R c) (Function.update ![i, j, k] k_1 (![i, j, k] k_1 + 2)) x)) x / 2 + 0 * gto a (R c) ![i, j, k] x = …
    simp [Fin.sum_univ_three,gto_eq_prod,Fin.prod_univ_three,pr,op,R]; ring
lemma fsplit {V f g} (w:Weight V) (a:Trial f) (b:Trial g):form₁ V f g=form₁ (fun _=>0) f g+I V f g := by
  rw [form₁_eq w a b,form₁_eq (by fun_prop) a b]; /-> ⊢ ∑ k, (∫ (x : Space), pd (unit k) f x * pd (unit k) g x) / 2 + ∫ (x : Space), V x * (f x * g x) = (∑ k, (∫ (x : Space), pd (unit k) f x * pd (unit k) g x) / 2 + ∫ (x : Space), 0 * (f x * g x)) + I V f g -/ simp [I]
def VV (x:Space):ℝ:= -∑c∈range 5,Wt 0 (R c) x
@[fun_prop] lemma wVV:Weight VV:=by unfold VV; fun_prop
lemma IV {f g} (a:Trial f) (b:Trial g):I VV f g= -∑c∈range 5,I (Wt 0 (R c)) f g := by
  simp only [I,VV,neg_mul,integral_neg,sum_mul]
  --> ⊢ -∫ (a : Space), ∑ i ∈ range 5, Wt 0 (R i) a * (f a * g a) = -∑ c ∈ range 5, ∫ (x : Space), Wt 0 (R c) x * (f x * g x)
  rw [integral_finsetSum _ fun _ _=>by fun_prop]
end Z
end
end

-- Module B
def B.Facts : Prop :=
  (∀ «s» : ℕ, «s» < (Numerics.«ns») → ((0 : ℝ) < (Numerics.«ex» «s»))) ∧
  True
section
noncomputable section
namespace Z
open QM Numerics Finset Real QM.Gaussian
def tri (l:ℕ):Finset (Σ_:ℕ,ℕ):=(range l).sigma fun p=>range (l-p)
def shl (f u s:ℕ):=cmb (tri (LL s)) (fun p=>co f s p.1 p.2) fun p=>pr u (ex s) (ce s) p.1 p.2 0
def fn (f u:ℕ):=cmb (range ns) (fun _=>1) (shl f u)
lemma shN {s} (h:0<ex s) (f):Nice (shl f · s):=cmbN fun _ _=>prN h _ _ _ _
lemma fnN (h:∀s<ns,0<ex s) (f):Nice (fn f):=cmbN fun s hs=>shN (h s (mem_range.1 hs)) f
lemma oo_eq {s t} (a:0<ex s) (b:0<ex t) (f n g m):oo f n g m s t=∑d∈range (2*n+1),∑e∈range (2*m+1),(I (fun _=>1) (shl f (d+n) s) (shl g (e+m) t)+I (fun _=>1) (shl g (e+m) s) (shl f (d+n) t)) := by
  have this (f u g v):I (fun _=>1) (shl f u s) (shl g v t)=(let O:=O2 (ex s) (ex t) (ce s) (ce t) u v; (∑p∈range (LL s),∑q∈range (LL s-p),co f s p q*∑i∈range (LL t),O 0 p i*∑j∈range (LL t-i),co g t i j*O 1 q j)*O 2 0 0) := by
    rw [shl,shl,II (by fun_prop) (fun _ _=>prR a _ _ _ _ _) (fun _ _=>prR b _ _ _ _ _)]
    --> ⊢ ∑ i ∈ tri (LL s), co f s i.fst i.snd * ∑ j ∈ tri (LL t), co g t j.fst j.snd * I (fun x => 1) (pr u (ex s) (ce s) i.fst i.snd 0) (pr v (ex t) (ce t) j.fst j.snd 0) = …
    simp only [tri,sum_sigma,prO (add_pos a b),mul_sum,sum_mul]
    iterate 4 refine sum_congr rfl fun _ _=>?_
    --> x✝⁶ : x✝⁷ ∈ range (LL s);  x✝⁴ : x✝⁵ ∈ range (LL s - x✝⁷);  x✝² : x✝³ ∈ range (LL t)
    --> x✝ : x✝¹ ∈ range (LL t - x✝³)
    --> ⊢ co f s x✝⁷ x✝⁵ * (co g t x✝³ x✝¹ * (O2 (ex s) (ex t) (ce s) (ce t) u v 0 x✝⁷ x✝³ * O2 (ex s) (ex t) (ce s) (ce t) u v 1 x✝⁵ x✝¹ * O2 (ex s) (ex t) (ce s) (ce t) u v 2 0 0)) = co f s x✝⁷ x✝⁵ * (O2 (ex s) (ex t) (ce s) (ce t) u v 0 x✝⁷ x✝³ * (co g t x✝³ x✝¹ * O2 (ex s) (ex t) (ce s) (ce t) u v 1 x✝⁵ x✝¹)) * O2 (ex s) (ex t) (ce s) (ce t) u v 2 0 0
    ring
  --> this : ∀ (f u g v : ℕ), I (fun x => 1) (shl f u s) (shl g v t) = let O := O2 (ex s) (ex t) (ce s) (ce t) u v; (∑ p ∈ range (LL s), ∑ q ∈ range (LL s - p), co f s p q * ∑ i ∈ range (LL t), O 0 p i * ∑ j ∈ range (LL t - i), co g t i j * O 1 q j) * O 2 0 0
  simp only [this]; rfl
def bo (T:ℕ) (y:ℝ) (n:ℕ):ℝ:=if T=0 then bup n y (exp (-y)) (boys T y) else if n≤T then qm_boys_down n (T-n) y (exp (-y)) (boys T y) else boys n y
lemma bo_eq (T y n) (h:T=0→y≠0):bo T y n=boys n y := by
  unfold bo; split_ifs with a b
  --> a : T = 0  ⊢ bup n y (rexp (-y)) (boys T y) = boys n y
  · have y0:=h a
    --> y0 : y ≠ 0
    subst a
    --> h : 0 = 0 → y ≠ 0  ⊢ bup n y (rexp (-y)) (boys 0 y) = boys n y
    induction n with
    --> ⊢ bup 0 y (rexp (-y)) (boys 0 y) = boys 0 y
    | zero => rw [bup]; /-> ⊢ (if 0 = 0 then boys 0 y else (↑(2 * (0 - 1) + 1) * bup (0 - 1) y (rexp (-y)) (boys 0 y) - rexp (-y)) / (2 * y)) = boys 0 y -/ simp
    --> ih : bup n y (rexp (-y)) (boys 0 y) = boys n y
    --> ⊢ bup (n + 1) y (rexp (-y)) (boys 0 y) = boys (n + 1) y
    | succ n ih => rw [bup]; /-> ⊢ (if n + 1 = 0 then boys 0 y else (↑(2 * (n + 1 - 1) + 1) * bup (n + 1 - 1) y (rexp (-y)) (boys 0 y) - rexp (-y)) / (2 * y)) = boys (n + 1) y -/ simp [ih,boys_succ n y,y0]
  --> a : ¬T = 0;  b : n ≤ T  ⊢ qm_boys_down n (T - n) y (rexp (-y)) (boys T y) = boys n y
  · exact boys_down b y
  --> a : ¬T = 0;  b : ¬n ≤ T  ⊢ boys n y = boys n y
  · rfl
def bo2 (s e:ℝ) (T:ℕ) (y:ℝ) (n:ℕ):ℝ:=if T=0 then bup n y e (s*boys T y) else if n≤T then qm_boys_down n (T-n) y e (s*boys T y) else s*boys n y
lemma bo2_eq (s e T y n) (h:e=s*exp (-y)):bo2 s e T y n=s*bo T y n := by
  have a (e z:ℝ) (n:ℕ):bup n y (s*e) (s*z)=s*bup n y e z := by
    induction n with
    --> ⊢ bup 0 y (s * e) (s * z) = s * bup 0 y e z
    | zero => unfold bup; /-> ⊢ (if 0 = 0 then s * z else (↑(2 * (0 - 1) + 1) * bup (0 - 1) y (s * e) (s * z) - s * e) / (2 * y)) = s * if 0 = 0 then z else (↑(2 * (0 - 1) + 1) * bup (0 - 1) y e z - e) / (2 * y) -/ simp
    --> ih : bup n y (s * e) (s * z) = s * bup n y e z
    --> ⊢ bup (n + 1) y (s * e) (s * z) = s * bup (n + 1) y e z
    | succ n ih => unfold bup; simp [ih]; /-> ⊢ ((2 * ↑n + 1) * (s * bup n y e z) - s * e) / (2 * y) = s * (((2 * ↑n + 1) * bup n y e z - e) / (2 * y)) -/ ring
  have b (e z:ℝ) (k:ℕ):∀n,qm_boys_down n k y (s*e) (s*z)=s*qm_boys_down n k y e z := by
    induction k with
    --> ⊢ ∀ (n : ℕ), qm_boys_down n 0 y (s * e) (s * z) = s * qm_boys_down n 0 y e z
    | zero => intro n; unfold qm_boys_down; /-> ⊢ (if 0 = 0 then s * z else (2 * y * qm_boys_down (n + 1) (0 - 1) y (s * e) (s * z) + s * e) / (2 * ↑n + 1)) = s * if 0 = 0 then z else (2 * y * qm_boys_down (n + 1) (0 - 1) y e z + e) / (2 * ↑n + 1) -/ simp
    --> ih : ∀ (n : ℕ), qm_boys_down n k y (s * e) (s * z) = s * qm_boys_down n k y e z
    --> ⊢ ∀ (n : ℕ), qm_boys_down n (k + 1) y (s * e) (s * z) = s * qm_boys_down n (k + 1) y e z
    | succ k ih => intro n; unfold qm_boys_down; simp [ih]; /-> ⊢ (2 * y * (s * qm_boys_down (n + 1) k y e z) + s * e) / (2 * ↑n + 1) = s * ((2 * y * qm_boys_down (n + 1) k y e z + e) / (2 * ↑n + 1)) -/ ring
  simp only [bo2,bo,h,a,b,mul_ite]
def cn (c s t:ℕ) (F:ℕ→ℝ) (f g:ℕ):ℝ:=
  let H:=H3 (ex s) (ex t) (ce s) (ce t) c
  ∑i∈range (LL t),∑j∈range (LL t),(∑p∈range (LL t),sh (NX (ce s) 0) (NX (ce t) 0) p i*∑q∈range (LL t-p),co g t p q*sh (NX (ce s) 1) (NX (ce t) 1) q j)*∑p∈range (LL s),∑q∈range (LL s-p),co f s p q*∑k∈range (p+i+1),H 0 (p+i) k*∑l∈range (q+j+1),H 1 (q+j) l*F (k+l)
lemma cn_eq {s t} (a:0<ex s) (b:0<ex t) (w c f g):cn c s t (FF w (ex s+ex t) (XX (ex s) (ex t) (ce s) (ce t) c)) f g=I (Wt w (R c)) (shl f 0 s) (shl g 0 t) := by
  let G (i:ℕ×ℕ) (x:Space):ℝ:=(x 0-NX (ce s) 0)^i.1*(x 1-NX (ce s) 1)^i.2*pr 0 (ex t) (ce t) 0 0 0 x
  have e:shl g 0 t=cmb (range (LL t)×ˢrange (LL t)) (fun i=>∑p∈tri (LL t),sh (NX (ce s) 0) (NX (ce t) 0) p.1 i.1*(co g t p.1 p.2*sh (NX (ce s) 1) (NX (ce t) 1) p.2 i.2)) G := by
    ext x; simp only [shl,cmb,sum_mul]; rw [sum_comm]
    --> x : Space
    --> ⊢ ∑ x_1 ∈ tri (LL t), co g t x_1.fst x_1.snd * pr 0 (ex t) (ce t) x_1.fst x_1.snd 0 x = ∑ y ∈ tri (LL t), ∑ x_1 ∈ range (LL t) ×ˢ range (LL t), sh (NX (ce s) 0) (NX (ce t) 0) y.fst x_1.1 * (co g t y.fst y.snd * sh (NX (ce s) 1) (NX (ce t) 1) y.snd x_1.2) * G x_1 x
    refine sum_congr rfl fun p h=>?_
    --> p : (_ : ℕ) × ℕ;  h : p ∈ tri (LL t)
    --> ⊢ co g t p.fst p.snd * pr 0 (ex t) (ce t) p.fst p.snd 0 x = ∑ x_1 ∈ range (LL t) ×ˢ range (LL t), sh (NX (ce s) 0) (NX (ce t) 0) p.fst x_1.1 * (co g t p.fst p.snd * sh (NX (ce s) 1) (NX (ce t) 1) p.snd x_1.2) * G x_1 x
    simp only [tri,mem_sigma,mem_range] at h
    --> h : p.fst < LL t ∧ p.snd < LL t - p.fst
    simp only [G,pr,op0,line,sum_product]
    rw [shift (NX (ce s) 0) _ (x 0) h.1,shift (NX (ce s) 1) _ (x 1) (show p.2<LL t by omega)]
    simp only [sum_mul]; simp only [mul_sum,sum_mul]
    iterate 2 refine sum_congr rfl fun _ _=>?_
    --> x✝² : x✝³ ∈ range (LL t);  x✝ : x✝¹ ∈ range (LL t)  ⊢ (long)
    ring
  have k (i p q):I (Wt w (R c)) (G i) (pr 0 (ex s) (ce s) p q 0)=∫x,Wt w (R c) x*(gto (ex s) (R (ce s)) ![p+i.1,q+i.2,0] x*gto (ex t) (R (ce t)) ![0,0,0] x) := by
    simp only [I,←pr0,G,pr,op0,line]; congr 1; ext x; ring
  have z:H3 (ex s) (ex t) (ce s) (ce t) c 2 0 0=1 := by
    simp [H3,HH,NX,KK,mom,ch,gc]; rw [mgo,qm_gauss_coefficient]; /-> ⊢ ((if 0 = 0 then 1 else mgo (0 - 1) (0 + 1) ((ex s + ex t)⁻¹ * 2⁻¹) 0 (0 * 1 + ↑0 * ((ex s + ex t)⁻¹ * 2⁻¹) * 1) 1) * if 0 < 0 ∨ 2 * 0 < 0 then 0 else if 0 = 0 then 1 else 1 * qm_gauss_coefficient (0 - 1) (0 - 1) 1 + ↑(0 - 1) * qm_gauss_coefficient (0 - 2) (0 - 1) 1) = 1 -/ simp
  rw [Ic,e,shl,II (f:=G) (wWt _ _) (fun i _=>by simp only [G,pr0]; apply Trial.rapid; fun_prop (disch:=assumption)) (fun _ _=>prR a _ _ _ _ _)]
  --> ⊢ … = ∑ i ∈ range (LL t) ×ˢ range (LL t), (∑ p ∈ tri (LL t), sh (NX (ce s) 0) (NX (ce t) 0) p.fst i.1 * (co g t p.fst p.snd * sh (NX (ce s) 1) (NX (ce t) 1) p.snd i.2)) * ∑ j ∈ tri (LL s), co f s j.fst j.snd * I (Wt w (R c)) (G i) (pr 0 (ex s) (ce s) j.fst j.snd 0)
  simp only [k,pot (add_pos a b),zero_add,sum_range_one,z,one_mul,add_zero,sum_product,tri,sum_sigma,←mul_sum]
  rfl
lemma pp_eq {s t} (a:0<ex s) (b:0<ex t) (w c f g):pp w c f g s t=I (Wt w (R c)) (shl f 0 s) (shl g 0 t)+I (Wt w (R c)) (shl g 0 s) (shl f 0 t) := by
  let x:=XX (ex s) (ex t) (ce s) (ce t) c
  let p:=ex s+ex t
  let B:=bo2 (if w=0 then 1 else exp (-x)) (if w=0 then exp (-x) else 1) (if 17.3<x then 0 else max 1 (2*(LL s+LL t-1)-2)) (if w=0 then x else -x)
  let F (n:ℕ):=(if w=0 then 2*π/p else 2*π*√(π/p))*(-2*p)^n*(if w=0 then B n else ∑k∈range (n+1),sch n k*B k)
  have hB (n):B n=(if w=0 then 1 else exp (-x))*boys n (if w=0 then x else -x):=(bo2_eq _ _ _ _ _ (by split_ifs <;> simp [←exp_add])).trans (congrArg _ (bo_eq _ _ _ (by split_ifs <;> intro h g <;> first | omega | linarith)))
  have hF:F=FF w p x:=by
    ext n; simp only [F,hB,FF]; split_ifs
    --> n : ℕ;  h✝ : w = 0  ⊢ 2 * π / p * (-2 * p) ^ n * (1 * boys n x) = 2 * π / p * (-2 * p) ^ n * boys n x
    · ring
    --> n : ℕ;  h✝ : ¬w = 0
    --> ⊢ 2 * π * √(π / p) * (-2 * p) ^ n * ∑ x_1 ∈ range (n + 1), sch n x_1 * (rexp (-x) * boys x_1 (-x)) = 2 * π * √(π / p) * rexp (-x) * (-2 * p) ^ n * ∑ x_1 ∈ range (n + 1), sch n x_1 * boys x_1 (-x)
    · simp only [mul_sum]; /-> ⊢ ∑ i ∈ range (n + 1), 2 * π * √(π / p) * (-2 * p) ^ n * (sch n i * (rexp (-x) * boys i (-x))) = ∑ i ∈ range (n + 1), … * (sch n i * boys i (-x)) -/ exact sum_congr rfl fun _ _=>by ring
  have:pp w c f g s t=if f=g then 2*cn c s t F f g else cn c s t F f g+cn c s t F g f:=rfl
  rw [this,hF,cn_eq a b,cn_eq a b]
  --> ⊢ (if f = g then 2 * … else I (Wt w (R c)) (shl f 0 s) (shl g 0 t) + …) = I (Wt w (R c)) (shl f 0 s) (shl g 0 t) + I (Wt w (R c)) (shl g 0 s) (shl f 0 t)
  split_ifs with h
  --> h : f = g
  --> ⊢ 2 * I (Wt w (R c)) (shl f 0 s) (shl g 0 t) = I (Wt w (R c)) (shl f 0 s) (shl g 0 t) + I (Wt w (R c)) (shl g 0 s) (shl f 0 t)
  · rw [h]; /-> ⊢ 2 * I (Wt w (R c)) (shl g 0 s) (shl g 0 t) = I (Wt w (R c)) (shl g 0 s) (shl g 0 t) + I (Wt w (R c)) (shl g 0 s) (shl g 0 t) -/ ring
  --> h : ¬f = g
  --> ⊢ I (Wt w (R c)) (shl f 0 s) (shl g 0 t) + I (Wt w (R c)) (shl g 0 s) (shl f 0 t) = I (Wt w (R c)) (shl f 0 s) (shl g 0 t) + I (Wt w (R c)) (shl g 0 s) (shl f 0 t)
  · rfl
lemma tot (h:∀s<ns,0<ex s) {W} (w:Weight W) (f u g v):∑s∈range ns,∑t∈range ns,(I W (shl f u s) (shl g v t)+I W (shl g v s) (shl f u t))=2*I W (fn f u) (fn g v) := by
  have this (f u g v):∑s∈range ns,∑t∈range ns,I W (shl f u s) (shl g v t)=I W (fn f u) (fn g v) := by
    rw [fn,fn,II w (fun s k=>(shN (h s (mem_range.1 k)) f).r u) (fun s k=>(shN (h s (mem_range.1 k)) g).r v)]; /-> ⊢ … = ∑ i ∈ range ns, 1 * ∑ j ∈ range ns, 1 * I W (shl f u i) (shl g v j) -/ simp
  simp only [sum_add_distrib,this]; rw [Ic W (fn g v)]; /-> ⊢ I W (fn f u) (fn g v) + I W (fn f u) (fn g v) = 2 * I W (fn f u) (fn g v) -/ ring
lemma half (n) (F G:ℕ→ℕ→ℝ) (e:∀s<n,∀t<n,F s t=G s t) (h:∀s t,G s t=G t s):∑s∈range n,(∑t∈range s,F s t+F s s/2)=(∑s∈range n,∑t∈range n,G s t)/2 := by
  induction n with
  --> e : ∀ s < 0, ∀ t < 0, F s t = G s t
  --> ⊢ ∑ s ∈ range 0, (∑ t ∈ range s, F s t + F s s / 2) = (∑ s ∈ range 0, ∑ t ∈ range 0, G s t) / 2
  | zero => simp
  | succ n ih =>
    --> ih : (∀ s < n, ∀ t < n, F s t = G s t) → ∑ s ∈ range n, (∑ t ∈ range s, F s t + F s s / 2) = (∑ s ∈ range n, ∑ t ∈ range n, G s t) / 2
    --> e : ∀ s < n + 1, ∀ t < n + 1, F s t = G s t
    --> ⊢ ∑ s ∈ range (n + 1), (∑ t ∈ range s, F s t + F s s / 2) = (∑ s ∈ range (n + 1), ∑ t ∈ range (n + 1), G s t) / 2
    rw [sum_range_succ,ih fun s _ t _=>e s (by omega) t (by omega),e n (by omega) n (by omega),sum_congr rfl fun t (k:t∈range n)=>e n (by omega) t (by have:=mem_range.1 k; /-> t : ℕ;  k : t ∈ range n;  this : t < n  ⊢ t < n + 1 -/ omega)]
    --> ⊢ (∑ s ∈ range n, ∑ t ∈ range n, G s t) / 2 + ((range n).sum (G n) + G n n / 2) = …
    simp only [sum_range_succ,sum_add_distrib,h _ n]; /-> ⊢ … = (∑ s ∈ range n, ∑ t ∈ range n, G s t + ∑ t ∈ range n, G n t + (∑ t ∈ range n, G n t + G n n)) / 2 -/ ring
lemma ppT_eq (h:∀s<ns,0<ex s) (w c f g):ppT w c f g=I (Wt w (R c)) (fn f 0) (fn g 0) := by
  refine (half ns (pp w c f g) _ (fun s a t b=>pp_eq (h s a) (h t b) w c f g) fun s t=>by rw [add_comm]; exact congrArg₂ _ (Ic ..) (Ic ..)).trans ?_
  --> ⊢ (∑ s ∈ range ns, ∑ t ∈ range ns, (I (Wt w (R c)) (shl f 0 s) (shl g 0 t) + I (Wt w (R c)) (shl g 0 s) (shl f 0 t))) / 2 = I (Wt w (R c)) (fn f 0) (fn g 0)
  rw [tot h (wWt _ _)]; /-> ⊢ 2 * I (Wt w (R c)) (fn f 0) (fn g 0) / 2 = I (Wt w (R c)) (fn f 0) (fn g 0) -/ ring
lemma ooT_eq (h:∀s<ns,0<ex s) (f n g m):ooT f n g m=∑d∈range (2*n+1),∑e∈range (2*m+1),I (fun _=>1) (fn f (d+n)) (fn g (e+m)) := by
  refine (half ns (oo f n g m) _ (fun s a t b=>oo_eq (h s a) (h t b) f n g m) fun s t=>sum_congr rfl fun _ _=>sum_congr rfl fun _ _=>by rw [add_comm]; exact congrArg₂ _ (Ic ..) (Ic ..)).trans ?_
  --> ⊢ (∑ s ∈ range ns, ∑ t ∈ range ns, ∑ d ∈ range (2 * n + 1), ∑ e ∈ range (2 * m + 1), (I (fun x => 1) (shl f (d + n) s) (shl g (e + m) t) + I (fun x => 1) (shl g (e + m) s) (shl f (d + n) t))) / 2 = …
  simp only [sum_comm (s:=range ns) (t:=range (2*_+1)),tot h (W:=fun _=>1) (by fun_prop),←mul_sum]; /-> ⊢ (2 * ∑ i ∈ range (2 * n + 1), ∑ i_1 ∈ range (2 * m + 1), I (fun x => 1) (fn f (i + n)) (fn g (i_1 + m))) / 2 = … -/ ring
lemma resid (h:∀s<ns,0<ex s):∃φ χ,Sends Trial (form₁ VV) φ χ ∧ (∫x,φ x^2)=nn ∧ form₁ VV φ φ=hh ∧ ∫x,(χ x-ee*φ x)*(χ x-ee*φ x)≤7*r0+35/6*r1 := by
  have N:=fnN h 5
  --> N : Nice (fn 5)
  have t:=N.t
  --> t : Trial (fn 5 0)
  have r (f u):Rapid (fn f u):=(fnN h f).r u
  let L (x):=fn 5 1 x+fn 5 2 x+fn 5 3 x
  let χ (x):=(-1/2)*L x+VV x*fn 5 0 x
  have fe (g) (hg:Trial g):=fsplit wVV t hg
  --> fe : ∀ (g : Space → ℝ), Trial g → form₁ VV (fn 5 0) g = form₁ (fun x => 0) (fn 5 0) g + I VV (fn 5 0) g
  have rL:Rapid L:=by unfold L; /-> ⊢ Rapid fun x => fn 5 1 x + fn 5 2 x + fn 5 3 x -/ fun_prop
  refine ⟨fn 5 0,χ,⟨t,Decays₂.memLp (by unfold χ VV; fun_prop),fun g hg=>?_⟩,?_,?_,?_⟩
  --> g : Space → ℝ;  hg : Trial g  ⊢ form₁ VV (fn 5 0) g = ∫ (x : Space), χ x * g x
  · rw [fe g hg,N.e g hg]
    --> ⊢ (-∑ u ∈ range 3, I (fun x => 1) (fn 5 (u + 1)) g) / 2 + I VV (fn 5 0) g = ∫ (x : Space), χ x * g x
    simp (disch:=fun_prop) only [χ,L,I,sum_range_succ,sum_range_zero,one_mul,mul_assoc,integral_const_mul,add_mul,integral_add]; /-> ⊢ -(((0 + ∫ (x : Space), fn 5 (0 + 1) x * g x) + ∫ (x : Space), fn 5 (1 + 1) x * g x) + ∫ (x : Space), fn 5 (2 + 1) x * g x) / 2 + ∫ (x : Space), VV x * (fn 5 0 x * g x) = -1 / 2 * (((∫ (a : Space), fn 5 1 a * g a) + ∫ (a : Space), fn 5 2 a * g a) + ∫ (a : Space), fn 5 3 a * g a) + ∫ (a : Space), VV a * (fn 5 0 a * g a) -/ ring
  --> ⊢ ∫ (x : Space), fn 5 0 x ^ 2 = nn
  · simp [nn,ooT_eq h,I,sq]
  --> ⊢ form₁ VV (fn 5 0) (fn 5 0) = hh
  · rw [fe _ t,N.e _ t,IV t t]; /-> ⊢ (-∑ u ∈ range 3, I (fun x => 1) (fn 5 (u + 1)) (fn 5 0)) / 2 + -∑ c ∈ range 5, I (Wt 0 (R c)) (fn 5 0) (fn 5 0) = hh -/ simp [hh,ooT_eq h,ppT_eq h,sub_eq_add_neg]
  --> ⊢ ∫ (x : Space), (χ x - ee * fn 5 0 x) * (χ x - ee * fn 5 0 x) ≤ 7 * r0 + 35 / 6 * r1
  have e0:r0=∫x,(L x/2+fn 6 0 x)^2 := by
    simp only [r0,ooT_eq h,I,Nat.reduceMul,sum_range_succ,sum_range_zero,zero_add,one_mul,Nat.reduceAdd]
    simp (disch:=fun_prop) only [←integral_add,←integral_div]
    --> ⊢ ∫ (a : Space), (fn 5 1 a * fn 5 1 a + fn 5 1 a * fn 5 2 a + fn 5 1 a * fn 5 3 a + (fn 5 2 a * fn 5 1 a + fn 5 2 a * fn 5 2 a + fn 5 2 a * fn 5 3 a) + (fn 5 3 a * fn 5 1 a + fn 5 3 a * fn 5 2 a + fn 5 3 a * fn 5 3 a)) / 4 + (fn 5 1 a * fn 6 0 a + fn 5 2 a * fn 6 0 a + fn 5 3 a * fn 6 0 a) + fn 6 0 a * fn 6 0 a = …
    congr 1; ext x; simp only [L]; /-> x : Space  ⊢ (fn 5 1 x * fn 5 1 x + fn 5 1 x * fn 5 2 x + fn 5 1 x * fn 5 3 x + (fn 5 2 x * fn 5 1 x + fn 5 2 x * fn 5 2 x + fn 5 2 x * fn 5 3 x) + (fn 5 3 x * fn 5 1 x + fn 5 3 x * fn 5 2 x + fn 5 3 x * fn 5 3 x)) / 4 + (fn 5 1 x * fn 6 0 x + fn 5 2 x * fn 6 0 x + fn 5 3 x * fn 6 0 x) + fn 6 0 x * fn 6 0 x = ((fn 5 1 x + fn 5 2 x + fn 5 3 x) / 2 + fn 6 0 x) ^ 2 -/ ring
  have i (c):Integrable fun x=>(fn c 0 x-Wt 0 (R c) x*fn 5 0 x)^2:=(Decays₂.memLp (by fun_prop)).integrable_sq
  have e1:r1=∫x,∑c∈range 5,(fn c 0 x-Wt 0 (R c) x*fn 5 0 x)^2 := by
    rw [integral_finsetSum _ fun c _=>i c]
    --> ⊢ r1 = ∑ i ∈ range 5, ∫ (a : Space), (fn i 0 a - Wt 0 (R i) a * fn 5 0 a) ^ 2
    refine sum_congr rfl fun c _=>?_
    --> c : ℕ;  x✝ : c ∈ range 5
    --> ⊢ ooT c 0 c 0 - 2 * ppT 0 c c 5 + ppT 1 c 5 5 = ∫ (a : Space), (fn c 0 a - Wt 0 (R c) a * fn 5 0 a) ^ 2
    simp only [ooT_eq h,ppT_eq h,I,mul_zero,zero_add,sum_range_one,one_mul]
    --> ⊢ ((∫ (x : Space), fn c 0 x * fn c 0 x) - 2 * ∫ (x : Space), Wt 0 (R c) x * (fn c 0 x * fn 5 0 x)) + ∫ (x : Space), Wt 1 (R c) x * (fn 5 0 x * fn 5 0 x) = …
    simp (disch:=fun_prop) only [←integral_const_mul,←integral_add,←integral_sub]
    --> ⊢ ∫ (a : Space), fn c 0 a * fn c 0 a - 2 * (Wt 0 (R c) a * (fn c 0 a * fn 5 0 a)) + Wt 1 (R c) a * (fn 5 0 a * fn 5 0 a) = …
    congr 1; ext x; simp [Wt]; /-> x : Space  ⊢ fn c 0 x * fn c 0 x - 2 * (‖x - R c‖⁻¹ * (fn c 0 x * fn 5 0 x)) + ‖x - R c‖⁻¹ * ‖x - R c‖⁻¹ * (fn 5 0 x * fn 5 0 x) = (fn c 0 x - ‖x - R c‖⁻¹ * fn 5 0 x) ^ 2 -/ ring
  have j:=integrable_finsetSum (range 5) fun c _=>i c
  --> j : Integrable (fun a => ∑ i ∈ range 5, (fn i 0 a - Wt 0 (R i) a * fn 5 0 a) ^ 2) volume
  rw [e0,e1,←integral_const_mul,←integral_const_mul,←integral_add (by fun_prop) (j.const_mul _)]
  --> ⊢ … ≤ ∫ (a : Space), 7 * (L a / 2 + fn 6 0 a) ^ 2 + 35 / 6 * ∑ i ∈ range 5, (fn i 0 a - Wt 0 (R i) a * fn 5 0 a) ^ 2
  refine integral_mono_of_nonneg (.of_forall fun _=>mul_self_nonneg _) (Integrable.add (by fun_prop) (j.const_mul _)) (.of_forall fun x=>?_)
  --> x : Space  ⊢ (fun x => …) x ≤ (fun a => …) x
  have c:=sq_sum_le_card_mul_sum_sq (s:=range 5) (f:=fun c=>fn c 0 x-Wt 0 (R c) x*fn 5 0 x)
  --> c : (∑ i ∈ range 5, (fn i 0 x - Wt 0 (R i) x * fn 5 0 x)) ^ 2 ≤ ↑(#(range 5)) * ∑ i ∈ range 5, (fn i 0 x - Wt 0 (R i) x * fn 5 0 x) ^ 2
  have l:fn 6 0 x=∑c∈range 5,fn c 0 x+ee*fn 5 0 x := by
    simp only [sum_range_succ,sum_range_zero,zero_add,fn,shl,cmb,one_mul,mul_sum,←sum_add_distrib]
    iterate 2 refine sum_congr rfl fun _ _=>?_
    --> x✝³ : ℕ;  x✝² : x✝³ ∈ range ns;  x✝¹ : (_ : ℕ) × ℕ;  x✝ : x✝¹ ∈ tri (LL x✝³)  ⊢ (long)
    simp [co,sum_range_succ]; ring
  have:χ x-ee*fn 5 0 x=∑c∈range 5,(fn c 0 x-Wt 0 (R c) x*fn 5 0 x)-(L x/2+fn 6 0 x) := by
    simp only [l,χ,VV,sum_sub_distrib,←sum_mul]; /-> ⊢ -1 / 2 * L x + (-∑ c ∈ range 5, Wt 0 (R c) x) * fn 5 0 x - ee * fn 5 0 x = ∑ x_1 ∈ range 5, fn x_1 0 x - (∑ c ∈ range 5, Wt 0 (R c) x) * fn 5 0 x - (L x / 2 + (∑ x_1 ∈ range 5, fn x_1 0 x + ee * fn 5 0 x)) -/ ring
  simp only [this]
  --> ⊢ (∑ c ∈ range 5, (fn c 0 x - Wt 0 (R c) x * fn 5 0 x) - (L x / 2 + fn 6 0 x)) * (∑ c ∈ range 5, (fn c 0 x - Wt 0 (R c) x * fn 5 0 x) - (L x / 2 + fn 6 0 x)) ≤ 7 * (L x / 2 + fn 6 0 x) ^ 2 + 35 / 6 * ∑ i ∈ range 5, (fn i 0 x - Wt 0 (R i) x * fn 5 0 x) ^ 2
  simp only [card_range,Nat.cast_ofNat] at c
  --> c : (∑ i ∈ range 5, (fn i 0 x - Wt 0 (R i) x * fn 5 0 x)) ^ 2 ≤ 5 * ∑ i ∈ range 5, (fn i 0 x - Wt 0 (R i) x * fn 5 0 x) ^ 2
  nlinarith [sq_nonneg (∑c∈range 5,(fn c 0 x-Wt 0 (R c) x*fn 5 0 x)+6*(L x/2+fn 6 0 x))]
end Z
end
end

-- Module C
def C.Facts : Prop :=
  (((0 : ℝ) < (Numerics.«kap»)) ∧ (((0 : ℝ) < (Numerics.«th»)) ∧ (((0 : ℝ) < ((Numerics.«ZZ» - (5 : ℝ)) - ((1.01 : ℝ) * (Numerics.«th»)))) ∧ (((101 : ℝ) * Numerics.«eta») < (((Numerics.«ZZ» - (5 : ℝ)) - ((1.01 : ℝ) * (Numerics.«th»))) * Numerics.«mu»))))) ∧
  (∀ «c» : ℕ, «c» < (5 : ℕ) → (Numerics.psd (30 : ℕ) fun «i» «j» : ℕ => ((-((Numerics.«gB» «c» «i» «c» «j») - (Numerics.«ZZ» * (Numerics.«gV» (0 : ℕ) «i» (0 : ℕ) «j»)))) - (if («i» = «j») then ((1 : ℝ)) else ((0 : ℝ)))))) ∧
  (Numerics.psd (150 : ℕ) fun «i» «j» : ℕ => (((if («i» = «j») then (Numerics.«th») else (0 : ℝ)) + ((Numerics.«zz» «i») * (Numerics.«zz» «j»))) - (((Numerics.«lam» («i» % (30 : ℕ))) * (Numerics.«lam» («j» % (30 : ℕ)))) * (Numerics.«gB» («i» / (30 : ℕ)) («i» % (30 : ℕ)) («j» / (30 : ℕ)) («j» % (30 : ℕ)))))) ∧
  True
section
noncomputable section
namespace Z
open QM Numerics Finset Real QM.Gaussian
def uu (c i u:ℕ):=cmb (range (nt i)) (tc i) fun s=>pr u (ga (te i s)) c (tl i s 0) (tl i s 1) (tl i s 2)
lemma gap (e):0<ga e:=exp_pos _
lemma uN (c i):Nice (uu c i):=cmbN fun _ _=>prN (gap _) _ _ _ _
lemma gS_eq (c i u d j v):gS c i u d j v=I (fun _=>1) (uu c i u) (uu d j v) := by
  rw [uu,uu,II (by fun_prop) (fun _ _=>prR (gap _) _ _ _ _ _) (fun _ _=>prR (gap _) _ _ _ _ _)]
  --> ⊢ gS c i u d j v = ∑ i_1 ∈ range (nt i), tc i i_1 * ∑ j_1 ∈ range (nt j), tc j j_1 * I (fun x => 1) (pr u (ga (te i i_1)) c (tl i i_1 0) (tl i i_1 1) (tl i i_1 2)) (pr v (ga (te j j_1)) d (tl j j_1 0) (tl j j_1 1) (tl j j_1 2))
  simp only [mul_sum]
  --> ⊢ gS c i u d j v = ∑ x ∈ range (nt i), ∑ i_1 ∈ range (nt j), tc i x * (tc j i_1 * I (fun x => 1) (pr u (ga (te i x)) c (tl i x 0) (tl i x 1) (tl i x 2)) (pr v (ga (te j i_1)) d (tl j i_1 0) (tl j i_1 1) (tl j i_1 2)))
  iterate 2 refine sum_congr rfl fun _ _=>?_
  --> x✝² : x✝³ ∈ range (nt i);  x✝ : x✝¹ ∈ range (nt j)
  --> ⊢ tc i x✝³ * (gP c d (te i x✝³) (te j x✝¹) u v 0 (tl i x✝³ 0) (tl j x✝¹ 0) * gP c d (te i x✝³) (te j x✝¹) u v 1 (tl i x✝³ 1) (tl j x✝¹ 1) * gP c d (te i x✝³) (te j x✝¹) u v 2 (tl i x✝³ 2) (tl j x✝¹ 2)) * tc j x✝¹ = tc i x✝³ * (tc j x✝¹ * I (fun x => 1) (pr u (ga (te i x✝³)) c (tl i x✝³ 0) (tl i x✝³ 1) (tl i x✝³ 2)) (pr v (ga (te j x✝¹)) d (tl j x✝¹ 0) (tl j x✝¹ 1) (tl j x✝¹ 2)))
  rw [mul_comm (tc j _),←mul_assoc _ (I ..),prO (add_pos (gap _) (gap _))]; /-> ⊢ … = tc i x✝³ * (O2 (ga (te i x✝³)) (ga (te j x✝¹)) c d u v 0 (tl i x✝³ 0) (tl j x✝¹ 0) * O2 (ga (te i x✝³)) (ga (te j x✝¹)) c d u v 1 (tl i x✝³ 1) (tl j x✝¹ 1) * O2 (ga (te i x✝³)) (ga (te j x✝¹)) c d u v 2 (tl i x✝³ 2) (tl j x✝¹ 2)) * tc j x✝¹ -/ rfl
lemma gW_eq (w c e f i j k l m n):Ev (fun x=>Wt w (R c) x*(pr 0 (ga e) c i j k x*pr 0 (ga f) c l m n x)) (gW w e f (i+l) (j+m) (k+n)) := by
  have a:=prR (gap e) 0 c i j k
  --> a : Rapid (pr 0 (ga e) c i j k)
  have b:=prR (gap f) 0 c l m n
  --> b : Rapid (pr 0 (ga f) c l m n)
  have h:=add_pos (gap e) (gap f)
  --> h : 0 < ga e + ga f
  refine ⟨by fun_prop,Eq.trans ?_ ((pot h w c c c (i+l) (j+m) (k+n)).trans ?_)⟩
  --> ⊢ ∫ (x : Space), … x = ∫ (x : Space), Wt w (R c) x * (gto (ga e) (R c) ![i + l, j + m, k + n] x * gto (ga f) (R c) ![0, 0, 0] x)
  · simp only [←pr0,pr,op0,line]; congr 1; ext x; ring
  --> ⊢ ∑ i_1 ∈ range (i + l + 1), H3 (ga e) (ga f) c c c 0 (i + l) i_1 * ∑ j_1 ∈ range (j + m + 1), H3 (ga e) (ga f) c c c 1 (j + m) j_1 * ∑ k_1 ∈ range (k + n + 1), H3 (ga e) (ga f) c c c 2 (k + n) k_1 * FF w (ga e + ga f) (XX (ga e) (ga f) c c c) (i_1 + j_1 + k_1) = gW w e f (i + l) (j + m) (k + n)
  have y (k):YY (ga e) (ga f) c c c k=0:=by unfold YY; field_simp; /-> ⊢ NX c k * (1 - 1) = 0 -/ ring
  have z (k m i):H3 (ga e) (ga f) c c c k m i=gH e f m i:=by simp only [H3,y,HH,gH,KK,mom,sub_self,Nat.cast_zero]
  simp [z,XX,y,gW,gF]
lemma gV_eq (c w i u j):gV w i u j=I (Wt w (R c)) (uu c i u) (uu c j 0) := by
  rw [uu,uu,II (by fun_prop) (fun _ _=>prR (gap _) _ _ _ _ _) (fun _ _=>prR (gap _) _ _ _ _ _)]
  --> ⊢ gV w i u j = ∑ i_1 ∈ range (nt i), tc i i_1 * ∑ j_1 ∈ range (nt j), tc j j_1 * I (Wt w (R c)) (pr u (ga (te i i_1)) c (tl i i_1 0) (tl i i_1 1) (tl i i_1 2)) (pr 0 (ga (te j j_1)) c (tl j j_1 0) (tl j j_1 1) (tl j j_1 2))
  simp only [mul_sum]
  --> ⊢ gV w i u j = ∑ x ∈ range (nt i), ∑ i_1 ∈ range (nt j), tc i x * (tc j i_1 * I (Wt w (R c)) (pr u (ga (te i x)) c (tl i x 0) (tl i x 1) (tl i x 2)) (pr 0 (ga (te j i_1)) c (tl j i_1 0) (tl j i_1 1) (tl j i_1 2)))
  refine sum_congr rfl fun s _=>sum_congr rfl fun t _=>?_
  --> s : ℕ;  x✝¹ : s ∈ range (nt i);  t : ℕ;  x✝ : t ∈ range (nt j)  ⊢ (long)
  rw [mul_comm (tc j _),←mul_assoc _ (I ..)]
  refine congrArg₂ _ (congrArg _ ?_) rfl
  conv_rhs => rw [pro u]; simp only [I,opm,mop]
  exact (evop u 0 (ga (te i s)) (tl i s 0) fun a=>evop u 1 (ga (te i s)) (tl i s 1) fun b=>evop u 2 (ga (te i s)) (tl i s 2) fun d=>gW_eq w c (te i s) (te j t) a b d (tl j t 0) (tl j t 1) (tl j t 2)).2.symm
def BB (f g:Space→ℝ):ℝ:=form₁ (fun _=>0) f g-(-mu)*∫x,f x*g x
def QQ (c:ℕ) (f g:Space→ℝ):ℝ:=BB f g-ZZ*I (Wt 0 (R c)) f g
lemma BF:IsForm Trial BB:=(isL2Form_form₁ (by fun_prop)).shift _
lemma gB_eq (c i d j):gB c i d j=BB (uu c i 0) (uu d j 0) := by
  simp only [gB,gS_eq,BB,(uN c i).e _ (uN d j).t,I,one_mul]; /-> ⊢ (mu * ∫ (x : Space), uu c i 0 x * uu d j 0 x) - (∑ x ∈ range 3, ∫ (x_1 : Space), uu c i (x + 1) x_1 * uu d j 0 x_1) / 2 = (-∑ x ∈ range 3, ∫ (x_1 : Space), uu c i (x + 1) x_1 * uu d j 0 x_1) / 2 - -mu * ∫ (x : Space), uu c i 0 x * uu d j 0 x -/ ring
lemma err (c i) {f} (t:Trial f):(QQ c (uu c i 0) f+lam i*BB (uu c i 0) f)^2≤gE c i*∫x,f x^2 := by
  have r (u):Rapid (uu c i u):=(uN c i).r u
  have:=cauchy_schwarz (μ:=volume) (f:=fun x=>(1+lam i)*(mu*uu c i 0 x-(uu c i 1 x+uu c i 2 x+uu c i 3 x)/2)-ZZ*(Wt 0 (R c) x*uu c i 0 x)) (g:=f) (Decays₂.memLp (by fun_prop)) (Decays₂.memLp (by fun_prop))
  --> this : (∫ (x : Space), ((1 + lam i) * (mu * uu c i 0 x - (uu c i 1 x + uu c i 2 x + uu c i 3 x) / 2) - ZZ * (Wt 0 (R c) x * uu c i 0 x)) * f x) ^ 2 ≤ (∫ (x : Space), ((1 + lam i) * (mu * uu c i 0 x - (uu c i 1 x + uu c i 2 x + uu c i 3 x) / 2) - ZZ * (Wt 0 (R c) x * uu c i 0 x)) ^ 2) * ∫ (x : Space), f x ^ 2
  refine le_trans (le_of_eq (congrArg (·^2) ?_)) (this.trans (le_of_eq (congrArg (·*_) (Eq.symm ?_))))
  --> ⊢ QQ c (uu c i 0) f + lam i * BB (uu c i 0) f = ∫ (x : Space), ((1 + lam i) * (mu * uu c i 0 x - (uu c i 1 x + uu c i 2 x + uu c i 3 x) / 2) - ZZ * (Wt 0 (R c) x * uu c i 0 x)) * f x
  all_goals
    simp only [QQ,BB,(uN c i).e f t,gE,gS_eq,gV_eq c,I,sum_range_succ,sum_range_zero,zero_add,one_mul,neg_div,neg_mul,Nat.reduceAdd]
    simp (disch:=fun_prop) only [←integral_const_mul,←integral_add,←integral_sub,←integral_div,←integral_neg]
    congr 1; ext x; simp only [Wt,if_true,one_ne_zero,if_false]; ring
lemma idx (k:0<kap) (c):IndexLE Trial (fun f=>QQ c f f) 30 := by
  have w:Weight fun x:Space=> -ZZ/‖x-R c‖:=by fun_prop
  have:FewBelow Test (form₁ fun x=> -ZZ/‖x-R c‖) (-mu) 30 := by
    refine (isL2Form_form₁ w).test.fewBelow (hydrogenShells 4) (fun q x=>sturmian kap q (x-R c)/‖x-R c‖) (fun q h=>?_) (by decide +kernel) fun f t h=>?_
    --> q : ℕ × ℤ × ℕ;  h : q ∈ hydrogenShells 4
    --> ⊢ MemLp (fun x => sturmian kap q (x - R c) / ‖x - R c‖) 2 volume
    · have t:=trial_sturmian k h
      --> t : Trial (sturmian kap q)
      have m:MemLp (fun x:Space=>sturmian kap q x*Wt 0 0 x) 2:=Decays₂.memLp (by fun_prop)
      simpa [Wt,Function.comp_def,div_eq_mul_inv] using m.comp_measurePreserving (measurePreserving_sub_right volume (R c))
    --> f : Space → ℝ;  t : Test f
    --> h : ∀ a ∈ hydrogenShells 4, ∫ (x : Space), sturmian kap a (x - R c) / ‖x - R c‖ * f x = 0
    --> ⊢ -mu * ∫ (x : Space), f x ^ 2 ≤ form₁ (fun x => -ZZ / ‖x - R c‖) f f
    · have:=sturmian_shells k (R c) 4 t
      --> this : (-(kap ^ 2 / 2) * ∫ (x : Space), f x ^ 2) - ∑ q ∈ hydrogenShells 4, kap * (↑4 - ↑q.1 - ↑q.2.2) * (∫ (x : Space), sturmian kap q (x - R c) / ‖x - R c‖ * f x) ^ 2 ≤ form₁ (fun x => -(kap * (↑4 + 1)) / ‖x - R c‖) f f
      rw [sum_eq_zero fun q hq=>by rw [h q hq]; simp] at this
      --> this : (-(kap ^ 2 / 2) * ∫ (x : Space), f x ^ 2) - 0 ≤ form₁ (fun x => -(kap * (↑4 + 1)) / ‖x - R c‖) f f
      norm_num [ZZ,mu] at this ⊢; /-> this : -(kap ^ 2 / 2 * ∫ (x : Space), f x ^ 2) ≤ form₁ (fun x => -(kap * 5) / ‖x - R c‖) f f  ⊢ -(kap ^ 2 / 2 * ∫ (x : Space), f x ^ 2) ≤ form₁ (fun x => -(kap * 5) / ‖x - R c‖) f f -/ exact this
  refine (fewBelow_trial w this).mono fun f t=>⟨t,fun h=>h.trans_eq ?_⟩
  --> f : Space → ℝ;  t : Trial f
  --> h : 0 ≤ form₁ (fun x => -ZZ / ‖x - R c‖) f f - -mu * ∫ (x : Space), f x ^ 2
  --> ⊢ form₁ (fun x => -ZZ / ‖x - R c‖) f f - -mu * ∫ (x : Space), f x ^ 2 = QQ c f f
  have:I (fun x=> -ZZ/‖x-R c‖) f f= -ZZ*I (Wt 0 (R c)) f f := by
    simp only [I,←integral_const_mul,Wt,if_true]; congr 1; ext x; /-> x : Space  ⊢ -ZZ / ‖x - R c‖ * (f x * f x) = -ZZ * (1 / ‖x - R c‖ * (f x * f x)) -/ ring
  simp only [fsplit w t t,this,QQ,BB,sq]; /-> ⊢ form₁ (fun x => 0) f f + -ZZ * I (Wt 0 (R c)) f f - -mu * ∫ (x : Space), f x * f x = (form₁ (fun x => 0) f f - -mu * ∫ (x : Space), f x * f x) - ZZ * I (Wt 0 (R c)) f f -/ ring
lemma few (h:C.Facts):FewBelow Trial (form₁ VV) (-mu) 1 := by
  have h1:=h.1
  --> h1 : 0 < kap ∧ 0 < th ∧ 0 < ZZ - 5 - 1.01 * th ∧ 101 * eta < (ZZ - 5 - 1.01 * th) * mu
  have h2:=h.2.1
  --> h2 : ∀ c < 5, psd 30 fun i j => -(gB c i c j - ZZ * gV 0 i 0 j) - if i = j then 1 else 0
  have h3:=h.2.2.1
  --> h3 : psd 150 fun i j => (if i = j then th else 0) + zz i * zz j - lam (i % 30) * lam (j % 30) * gB (i / 30) (i % 30) (j / 30) (j % 30)
  clear h
  obtain ⟨k,t0,z,et⟩:0<kap ∧ 0<th ∧ 0<ZZ-5-1.01*th ∧ 101*eta<(ZZ-5-1.01*th)*mu:=by simpa only [and_assoc] using h1
  let U (i):=uu (i/30) (i%30) 0
  let b (f i):=lam (i%30)*BB (U i) f
  have tU (i):Trial (U i):=(uN _ _).t
  refine IndexLE.of_conditions isSubspace_trial {0} (fun (_:ℕ) f=>∑i∈range 150,zz i*b f i) (fun _ _ t f g x y=>?_) (by simp) fun f t o=>?_
  --> x✝¹ : ℕ;  x✝ : x✝¹ ∈ {0};  t : ℝ;  f g : Space → ℝ;  x : Trial f;  y : Trial g
  --> ⊢ (fun f => ∑ i ∈ range 150, zz i * b f i) (t • f + g) = t * (fun f => ∑ i ∈ range 150, zz i * b f i) f + (fun f => ∑ i ∈ range 150, zz i * b f i) g
  · simp only [b,BF.linear _ (tU _) t f g x y,mul_sum,←sum_add_distrib]
    --> ⊢ ∑ x ∈ range 150, zz x * (lam (x % 30) * (t * BB (U x) f + BB (U x) g)) = ∑ x ∈ range 150, (t * (zz x * (lam (x % 30) * BB (U x) f)) + zz x * (lam (x % 30) * BB (U x) g))
    exact sum_congr rfl fun _ _=>by ring
  --> f : Space → ℝ;  t : Trial f;  o : ∀ a ∈ {0}, ∑ i ∈ range 150, zz i * b f i = 0
  --> ⊢ 0 ≤ form₁ VV f f - -mu * ∫ (x : Space), f x ^ 2
  have o:=o 0 (by simp)
  --> o : ∑ i ∈ range 150, zz i * b f i = 0
  have T (f:Space→ℝ):0≤form₁ (fun _=>0) f f:=integral_nonneg fun x=>by simp only [←sq,zero_mul]; /-> t : Trial f✝;  o✝ : ∀ a ∈ {0}, ∑ i ∈ range 150, zz i * b f✝ i = 0;  o : ∑ i ∈ range 150, zz i * b f✝ i = 0;  x : Space  ⊢ 0 x ≤ ∑ x_1, pd (unit x_1) f x ^ 2 / 2 + 0 -/ positivity
  --> T : ∀ (f : Space → ℝ), 0 ≤ form₁ (fun x => 0) f f
  have pos (f) (_:Trial f):0≤BB f f:=by have:=T f; simp only [BB,neg_mul,sub_neg_eq_add,←sq,mu]; /-> this : 0 ≤ form₁ (fun x => 0) f f  ⊢ 0 ≤ form₁ (fun x => 0) f f + kap ^ 2 / 2 * ∫ (x : Space), f x ^ 2 -/ positivity
  have p:=BF.projection pos (n:=150) (fun i _=>tU i) t fun i=>lam (i%30)*b f i/th
  --> p : (2 * ∑ i ∈ range 150, lam (i % 30) * b f i / th * BB (U i) f - quad 150 (fun i j => BB (U i) (U j)) fun i => lam (i % 30) * b f i / th) ≤ BB f f
  have q:0≤quad 150 _ _:=h3 fun i=>b f i/th
  --> q : 0 ≤ quad 150 (fun i j => (if i = j then th else 0) + zz i * zz j - lam (i % 30) * lam (j % 30) * gB (i / 30) (i % 30) (j / 30) (j % 30)) fun i => b f i / th
  rw [quad_sub,quad_add] at q
  --> q : 0 ≤ ((quad 150 (fun i j => if i = j then th else 0) fun i => b f i / th) + quad 150 (fun i j => zz i * zz j) fun i => b f i / th) - quad 150 (fun i j => …) fun i => b f i / th
  have q1:quad 150 (fun i j=>if i=j then th else 0) (fun i=>b f i/th)=(∑i∈range 150,b f i^2)/th := by
    rw [quad_diagonal,sum_div]; /-> ⊢ ∑ i ∈ range 150, th * (b f i / th) ^ 2 = ∑ i ∈ range 150, b f i ^ 2 / th -/ exact sum_congr rfl fun _ _=>by field_simp
  have q2:quad 150 (fun i j=>zz i*zz j) (fun i=>b f i/th)=(∑i∈range 150,zz i*b f i)*(∑i∈range 150,zz i*b f i)/th^2 := by
    rw [sum_mul_sum]; simp only [sum_div]; /-> ⊢ … = ∑ x ∈ range 150, ∑ i ∈ range 150, zz x * b f x * (zz i * b f i) / th ^ 2 -/ exact sum_congr rfl fun _ _=>sum_congr rfl fun _ _=>by ring
  have q3:quad 150 (fun i j=>lam (i%30)*lam (j%30)*gB (i/30) (i%30) (j/30) (j%30)) (fun i=>b f i/th)=quad 150 (fun i j=>BB (U i) (U j)) fun i=>lam (i%30)*b f i/th :=
    sum_congr rfl fun _ _=>sum_congr rfl fun _ _=>by simp only [gB_eq,U]; /-> x✝³ : ℕ;  x✝² : x✝³ ∈ range 150;  x✝¹ : ℕ;  x✝ : x✝¹ ∈ range 150  ⊢ b f x✝³ / th * (lam (x✝³ % 30) * lam (x✝¹ % 30) * BB (uu (x✝³ / 30) (x✝³ % 30) 0) (uu (x✝¹ / 30) (x✝¹ % 30) 0)) * (b f x✝¹ / th) = lam (x✝³ % 30) * b f x✝³ / th * BB (uu (x✝³ / 30) (x✝³ % 30) 0) (uu (x✝¹ / 30) (x✝¹ % 30) 0) * (lam (x✝¹ % 30) * b f x✝¹ / th) -/ ring
  have q4:∑i∈range 150,lam (i%30)*b f i/th*BB (U i) f=(∑i∈range 150,b f i^2)/th := by
    rw [sum_div]; /-> ⊢ ∑ i ∈ range 150, lam (i % 30) * b f i / th * BB (U i) f = ∑ i ∈ range 150, b f i ^ 2 / th -/ exact sum_congr rfl fun _ _=>by simp only [b]; /-> x✝¹ : ℕ;  x✝ : x✝¹ ∈ range 150  ⊢ lam (x✝¹ % 30) * (lam (x✝¹ % 30) * BB (U x✝¹) f) / th * BB (U x✝¹) f = (lam (x✝¹ % 30) * BB (U x✝¹) f) ^ 2 / th -/ ring
  rw [q1,q2,q3,o,zero_mul,zero_div] at q
  --> q : 0 ≤ (∑ i ∈ range 150, b f i ^ 2) / th + 0 - quad 150 (fun i j => BB (U i) (U j)) fun i => lam (i % 30) * b f i / th
  rw [q4] at p
  --> p : (2 * ((∑ i ∈ range 150, b f i ^ 2) / th) - …) ≤ BB f f
  have s:∑i∈range 150,b f i^2≤BB f f*th:=(div_le_iff₀ t0).1 (by linarith)
  have a:0≤∑c∈range 5,(QQ c f f+∑i∈range 30,QQ c (uu c i 0) f^2/1):=sum_nonneg fun c hc=>by
    --> c : ℕ;  hc : c ∈ range 5  ⊢ 0 ≤ QQ c f f + ∑ i ∈ range 30, QQ c (uu c i 0) f ^ 2 / 1
    have F:IsForm Trial (QQ c):=BF.sub ((isForm_potential (wWt 0 (R c))).mul ZZ)
    exact F.finite_rank_le (u:=fun i=>uu c i 0) (d:=fun _=>1) (idx k c) (fun i _=>(uN c i).t) (fun _ _=>one_pos) (psd_congr (h2 c (mem_range.1 hc)) fun i _ j _=>by simp [gB_eq,gV_eq c,QQ]) f t
  simp only [div_one] at a
  --> a : 0 ≤ ∑ x ∈ range 5, (QQ x f f + ∑ x_1 ∈ range 30, QQ x (uu x x_1 0) f ^ 2)
  rw [sum_add_distrib,←sum_range_div_mod] at a
  --> a : 0 ≤ ∑ x ∈ range 5, QQ x f f + ∑ p ∈ range (5 * 30), QQ (p / 30) (uu (p / 30) (p % 30) 0) f ^ 2
  have e:∑i∈range (5*30),QQ (i/30) (uu (i/30) (i%30) 0) f^2≤∑i∈range 150,(1.01*b f i^2+101*(gE (i/30) (i%30)*∫x,f x^2)):=sum_le_sum fun i _=>by
    --> i : ℕ;  x✝ : i ∈ range (5 * 30)
    --> ⊢ QQ (i / 30) (uu (i / 30) (i % 30) 0) f ^ 2 ≤ 1.01 * b f i ^ 2 + 101 * (gE (i / 30) (i % 30) * ∫ (x : Space), f x ^ 2)
    have:(QQ (i/30) (uu (i/30) (i%30) 0) f+b f i)^2≤_:=err (i/30) (i%30) t
    --> this : (QQ (i / 30) (uu (i / 30) (i % 30) 0) f + b f i) ^ 2 ≤ gE (i / 30) (i % 30) * ∫ (x : Space), f x ^ 2
    nlinarith only [this,sq_nonneg (100*QQ (i/30) (uu (i/30) (i%30) 0) f+101*b f i)]
  rw [sum_add_distrib,←mul_sum,←mul_sum,←sum_mul,show ∑i∈range 150,gE (i/30) (i%30)=eta from rfl] at e
  --> e : … ≤ 1.01 * ∑ i ∈ range 150, b f i ^ 2 + 101 * (eta * ∫ (x : Space), f x ^ 2)
  have d:∑c∈range 5,QQ c f f=5*BB f f+ZZ*I VV f f:=by
    simp [IV t t,QQ,←mul_sum]; /-> ⊢ 5 * BB f f - ZZ * ∑ i ∈ range 5, I (Wt 0 (R i)) f f = 5 * BB f f + -(ZZ * ∑ i ∈ range 5, I (Wt 0 (R i)) f f) -/ ring
  have n:0≤∫x,f x^2:=by positivity
  have g:BB f f=form₁ (fun _=>0) f f+mu*∫x,f x^2:=by simp [BB,sq]
  --> g : BB f f = form₁ (fun x => 0) f f + mu * ∫ (x : Space), f x ^ 2
  rw [d,g] at a; rw [g] at s
  --> s : ∑ i ∈ range 150, b f i ^ 2 ≤ (form₁ (fun x => 0) f f + mu * ∫ (x : Space), f x ^ 2) * th
  --> a : 0 ≤ 5 * (form₁ (fun x => 0) f f + mu * ∫ (x : Space), f x ^ 2) + ZZ * I VV f f + …
  rw [fsplit wVV t t]
  --> ⊢ 0 ≤ form₁ (fun x => 0) f f + I VV f f - -mu * ∫ (x : Space), f x ^ 2
  apply nonneg_of_mul_nonneg_right _ (show 0<ZZ by linarith)
  --> ⊢ 0 ≤ ZZ * (form₁ (fun x => 0) f f + I VV f f - -mu * ∫ (x : Space), f x ^ 2)
  linarith [mul_nonneg z.le (T f),mul_le_mul_of_nonneg_right et.le n]
end Z
end
end

-- Module D
section
noncomputable section
namespace Z
open QM Numerics Finset
lemma int1 (f:Space→ℝ):∫x:Config 1,f (x 0)=∫x,f x:=(volume_preserving_funUnique (Fin 1) Space).integral_comp' f
def eqv:Config 1≃L[ℝ]Space:=ContinuousLinearEquiv.funUnique (Fin 1) ℝ Space
lemma en {f:Space→ℝ} (t:Trial f):(molecule 1 1 nuclei).energy (fun x=>f (x 0))=form₁ VV f f+rep*∫x,f x^2 := by
  have n:nuclei=nucleiOf 5 (fun _=>1) NX:=by simp [nuclei,nucleiOf,List.range_succ,NX]
  --> n : nuclei = nucleiOf 5 (fun x => 1) NX
  have r:nuclearRepulsion nuclei=rep:=by rw [n,nuclearRepulsion_nucleiOf]; /-> ⊢ ∑ a ∈ range 5, ∑ b ∈ range a, 1 * 1 / √(∑ k ∈ range 3, (NX a k - NX b k) ^ 2) = rep -/ simp [rep]
  have d (x v:Config 1):fderiv ℝ (fun x:Config 1=>f (x 0)) x v=fderiv ℝ f (x 0) (v 0):=congrArg (· v) (eqv.comp_right_fderiv (f:=f) (x:=x))
  rw [form₁,←integral_const_mul,←integral_add (by fun_prop) (by fun_prop),←int1,Particles.energy]
  --> ⊢ ∫ (x : Fin 1 → Space), kinetic (molecule 1 1 nuclei).mass (fun x => f (x 0)) x + (molecule 1 1 nuclei).potential x * f (x 0) ^ 2 = ∫ (x : Config 1), ∑ k, pd (unit k) f (x 0) * pd (unit k) f (x 0) / 2 + VV (x 0) * (f (x 0) * f (x 0)) + rep * f (x 0) ^ 2
  congr 1; ext x
  --> x : Fin 1 → Space
  --> ⊢ kinetic (molecule 1 1 nuclei).mass (fun x => f (x 0)) x + (molecule 1 1 nuclei).potential x * f (x 0) ^ 2 = ∑ k, pd (unit k) f (x 0) * pd (unit k) f (x 0) / 2 + VV (x 0) * (f (x 0) * f (x 0)) + rep * f (x 0) ^ 2
  simp only [molecule,r,kinetic,d]
  --> ⊢ ∑ x_1, ∑ x_2, (fderiv ℝ f (x 0)) (Pi.single x_1 (EuclideanSpace.single x_2 1) 0) ^ 2 / (2 * 1) + (coulomb nuclei x + rep) * f (x 0) ^ 2 = …
  simp [coulomb,n,sum_nucleiOf,VV,Wt,R,pd,QM.unit,sq,show Finset.Iio (0:Fin 1)=∅ by decide]; ring
lemma fin (h:∀s<ns,0<ex s) (c:C.Facts) (l u:ℝ) (a:l-rep< -mu) (b:7*r0+35/6*r1+2*ee*hh-ee^2*nn-(l-rep)*mu*nn<(l-rep-mu)*hh) (d:hh+rep*nn<u*nn):Claim l ∧ ¬Claim u := by
  obtain ⟨φ,χ,s,n,e,r⟩:=resid h
  --> φ χ : Space → ℝ;  s : Sends Trial (form₁ VV) φ χ;  n : ∫ (x : Space), φ x ^ 2 = nn
  --> e : form₁ VV φ φ = hh;  r : ∫ (x : Space), (χ x - ee * φ x) * (χ x - ee * φ x) ≤ 7 * r0 + 35 / 6 * r1
  have H:=isL2Form_form₁ wVV
  --> H : IsL2Form Trial (form₁ VV)
  have G:=regular_molecule 1 1 nuclei
  --> G : Regular (molecule 1 1 nuclei)
  rw [s.residuals s H] at r
  --> r : (∫ (x : Space), χ x * χ x) - 2 * ee * form₁ VV φ φ + ee ^ 2 * ∫ (x : Space), φ x * φ x ≤ 7 * r0 + 35 / 6 * r1
  simp only [←sq,n,e] at r
  --> r : (∫ (x : Space), χ x ^ 2) - 2 * ee * hh + ee ^ 2 * nn ≤ 7 * r0 + 35 / 6 * r1
  have T:=H.temple (few c) s a (by rw [n,e]; /-> ⊢ (∫ (x : Space), χ x ^ 2) + (l - rep) * -mu * nn < (l - rep + -mu) * hh -/ linarith)
  --> T : ∀ (f : Space → ℝ), Trial f → (l - rep) * ∫ (x : Space), f x ^ 2 ≤ form₁ VV f f
  constructor
  --> ⊢ Claim l
  · refine G.le_groundEnergy_iff.2 fun ψ t _=>?_
    --> ψ : (Fin 1 → Space) → ℝ;  t : Test ψ;  x✝ : (molecule 1 1 nuclei).Allowed ψ
    --> ⊢ l * ∫ (x : Fin 1 → Space), ψ x ^ 2 ≤ (molecule 1 1 nuclei).energy ψ
    obtain ⟨f,tf,rfl⟩:∃f:Space→ℝ,Test f ∧ ψ=fun x=>f (x 0):=⟨ψ∘eqv.symm,⟨t.smooth.comp eqv.symm.contDiff,t.compact.comp_homeomorph eqv.symm.toHomeomorph⟩,funext fun x=>congrArg ψ (eqv.symm_apply_apply x).symm⟩
    --> ⊢ l * ∫ (x : Fin 1 → Space), (fun x => f (x 0)) x ^ 2 ≤ (molecule 1 1 nuclei).energy fun x => f (x 0)
    rw [en tf.trial,int1 (f ·^2)]; /-> ⊢ l * ∫ (x : Space), f x ^ 2 ≤ form₁ VV f f + rep * ∫ (x : Space), f x ^ 2 -/ linarith [T f tf.trial]
  --> ⊢ ¬Claim u
  · have t:=s.mem
    --> t : Trial φ
    have t':Trial fun x:Config 1=>∏i,(fun _=>φ) i (x i):=by fun_prop
    --> t' : Trial fun x => ∏ i, (fun x => φ) i (x i)
    refine not_le.2 (G.groundEnergy_lt (φ:=fun x=>φ (x 0)) ((smoothable_pauli 1).admits (by simpa using t') fun i j h=>(h (Subsingleton.elim _ _)).elim) ?_)
    --> ⊢ ((molecule 1 1 nuclei).energy fun x => φ (x 0)) < u * ∫ (x : Config 1), φ (x 0) ^ 2
    rw [en t,int1 (φ ·^2),n,e]; /-> ⊢ hh + rep * nn < u * nn -/ exact d
end Z
end
end

-- Module Main
def Main.Facts : Prop :=
  ((0 : ℝ) < (Numerics.«r1»)) ∧
  ((Numerics.«lo» - Numerics.«rep») < (-Numerics.«mu»)) ∧
  (((((((7 : ℝ) * Numerics.«r0») + (((35 : ℝ) / (6 : ℝ)) * Numerics.«r1»)) + (((2 : ℝ) * Numerics.«ee») * Numerics.«hh»)) - ((Numerics.«ee» ^ (2 : ℕ)) * Numerics.«nn»)) - (((Numerics.«lo» - Numerics.«rep») * Numerics.«mu») * Numerics.«nn»)) < (((Numerics.«lo» - Numerics.«rep») - Numerics.«mu») * Numerics.«hh»)) ∧
  ((Numerics.«hh» + (Numerics.«rep» * Numerics.«nn»)) < (Numerics.«up» * Numerics.«nn»)) ∧
  True
theorem Facts.B (h : _root_.Facts) : B.Facts :=
  ⟨h.1, trivial⟩
theorem Facts.C (h : _root_.Facts) : C.Facts :=
  ⟨h.2.1, h.2.2.1, h.2.2.2.1, trivial⟩
theorem Facts.Main (h : _root_.Facts) : Main.Facts :=
  ⟨h.2.2.2.2.1, h.2.2.2.2.2.1, h.2.2.2.2.2.2.1, h.2.2.2.2.2.2.2.1, trivial⟩
section
theorem main : Facts → Claim (1.378956995747724651040) ∧ ¬Claim (1.378956995747724807240) := fun h =>
  Z.fin h.B.1 h.C Numerics.lo Numerics.up h.Main.2.1 h.Main.2.2.1 h.Main.2.2.2.1
end
```
